# A hydride ion that holds two positrons: bounds proved in Lean

## Problem

I want a rigorous lower bound on the ground-state energy of the ion e⁺PsH, made of a proton of 1836.15 electron masses, two electrons and two positrons. The Hamiltonian is the nonrelativistic Coulomb one, and all five particles move. The known value, extrapolated from my own variational calculation with explicitly correlated Gaussians, is -0.80992 hartree. That is below positronium hydride's -0.78887, so the second positron is bound, although a hydrogen atom can't bind even one.

## Result

The exact value is between -0.8110243 and -0.8099201. The bounds differ by 0.14% of the size of the lower one. The known value quoted above is only approximate.

## The claim in Lean 4

```lean
import Mathlib

open MeasureTheory

abbrev Space := EuclideanSpace ℝ (Fin 3)

/-- The mass of the nucleus, in electron masses. -/
noncomputable def nuclearMass : ℝ := 1836.15

/-- The charge of the nucleus. -/
noncomputable def nuclearCharge : ℝ := 1

/-- The Coulomb energy of point charges at `x`. -/
noncomputable def potential {N : ℕ} (charge : Fin N → ℝ) (x : Fin N → Space) : ℝ :=
  ∑ i, ∑ j ∈ Finset.Iio i, charge i * charge j / ‖x i - x j‖

noncomputable def kinetic {N : ℕ} (mass : Fin N → ℝ) (ψ : (Fin N → Space) → ℝ)
    (x : Fin N → Space) : ℝ :=
  ∑ i, ∑ k, fderiv ℝ ψ x (Pi.single i (EuclideanSpace.single k 1)) ^ 2 / (2 * mass i)

/-- Every state of `N` moving particles has energy at least `E`. Identical particles have opposite
spins, so `ψ` need have no symmetry. -/
def EnergyAtLeast (N : ℕ) (mass charge : Fin N → ℝ) (E : ℝ) : Prop :=
  ∀ ψ : (Fin N → Space) → ℝ, ContDiff ℝ (⊤ : ℕ∞) ψ → HasCompactSupport ψ →
    E * ∫ x, ψ x ^ 2 ≤ ∫ x, (kinetic mass ψ x + potential charge x * ψ x ^ 2)

def Claim (bound : ℝ) : Prop :=
  EnergyAtLeast 5 ![nuclearMass, 1, 1, 1, 1] ![nuclearCharge, -1, -1, 1, 1] bound
```

## Numerical facts

These assertions were checked in ball arithmetic. The proof assumes them, as the proposition `Facts` about exact real numbers, with their definitions in the namespace `Numerics`. A body of `...` stands for an array in the certificate.

```python
# The lower bound: a sum-of-squares identity in the ten variables t_e = (lo r_e + hi a) / (r_e + a).
# solver/README.md explains it. A polynomial is the list of its coefficients, in order of degree.
bits = 128
mass = real(1836.15)
charge = real(1)
energy = -real(0.8110243)

# The pairs of particles, and the triangles.
def head(e: Nat) -> Nat:
    return 1 if e < 1 else 2 if e < 3 else 3 if e < 6 else 4
def tail(e: Nat) -> Nat:
    return e - head(e) * (head(e) - 1) // 2
@table(5, 10)
def inc(i: Nat, e: Nat) -> Real:
    return (real(1) if head(e) == i else 0) - (real(1) if tail(e) == i else 0)
def chg(i: Nat) -> Real:
    return charge if i == 0 else -1 if i < 3 else 1
def tri(k: Nat, p: Nat) -> Nat: ...
def aa(e: Nat) -> Real: ...
def lo(e: Nat) -> Real: ...
def hi(e: Nat) -> Real: ...
assert all(0 < aa(e) and -1 <= lo(e) and lo(e) < hi(e) and hi(e) <= 1 for e in range(10))
assert all(all(tri(k, p) < 10 for p in range(3)) and head(tri(k, 0)) == head(tri(k, 2))
           and tail(tri(k, 0)) == head(tri(k, 1)) and tail(tri(k, 1)) == tail(tri(k, 2)) for k in range(10))

# The monomials. There are sz(k) of degree less than k, and ex(j, e) are the exponents of number j.
def degree() -> Nat: ...
def sz(k: Nat) -> Nat: ...
def ex(j: Nat, e: Nat) -> Nat: ...
def rk(e: Nat, q: Nat) -> Nat: ...
top = 2 * degree() - 2
M = sz(top + 3)
M1 = sz(top + 2)
M2 = sz(top + 1)
M3 = sz(top)
n = sz(degree() + 1)
n1 = sz(degree())
@table(M, 10)
def rest(j: Nat, e: Nat) -> Nat:
    return sum(ex(j, e + f) for f in range(10 - e))
@table(M1, 10)
def up(j: Nat, e: Nat) -> Nat:
    return sum(rk(f, rest(j, f) + (1 if f <= e else 0)) for f in range(10))
@table(M, 10)
def dn(j: Nat, e: Nat) -> Nat:
    return sum(rk(f, rest(j, f) - (1 if f <= e else 0)) for f in range(10))
assert all(sz(k) <= sz(k + 1) and all(
    all(up(j, e) < sz(k + 1) and dn(up(j, e), e) == j
        and all(ex(up(j, e), f) == ex(j, f) + (1 if f == e else 0) for f in range(10)) for j in range(sz(k)))
    and all(ex(j, e) == 0 or (dn(j, e) < sz(k) and up(dn(j, e), e) == j) for j in range(sz(k + 1)))
    for e in range(10)) for k in range(top + 3))

# Monomial j is the product of fa(j, l) and fb(j, l) for each l < cnt(j).
@table(n, n)
def times(a: Nat, b: Nat) -> Nat:
    return sum(rk(f, rest(a, f) + rest(b, f)) for f in range(10))
def divides(j: Nat, a: Nat, k: Nat) -> Nat:
    return 1 if k == 0 else 0 if ex(j, k - 1) < ex(a, k - 1) else divides(j, a, k - 1)
def seek(j: Nat, k: Nat) -> Nat:
    return 0 if k == 0 else 0 if rest(k - 1, 0) + degree() < rest(j, 0) else k if divides(j, k - 1, 10) == 1 else seek(j, k - 1)
def most() -> Nat: ...
@table(M, most())
def nxt(j: Nat, l: Nat) -> Nat:
    return seek(j, n) if l == 0 else seek(j, nxt(j, l - 1) - 1)
@table(M)
def cnt(j: Nat) -> Nat:
    return sum(min(1, nxt(j, l)) for l in range(most()))
def fa(j: Nat, l: Nat) -> Nat:
    return nxt(j, l) - 1
@table(M, most())
def fb(j: Nat, l: Nat) -> Nat:
    return sum(rk(f, rest(j, f) - rest(fa(j, l), f)) for f in range(10))
@table(n, n)
def pos(a: Nat, b: Nat) -> Nat:
    return sum(1 if a < fa(times(a, b), l) else 0 for l in range(cnt(times(a, b))))
assert all(times(a, b) < M and pos(a, b) < cnt(times(a, b)) and fa(times(a, b), pos(a, b)) == a and fb(times(a, b), pos(a, b)) == b
           and all(ex(times(a, b), e) == ex(a, e) + ex(b, e) for e in range(10)) for a in range(n) for b in range(n))
assert all(times(fa(j, l), fb(j, l)) == j and pos(fa(j, l), fb(j, l)) == l for j in range(M) for l in range(cnt(j)))
assert 0 < n and n1 <= n and all(ex(0, e) == 0 for e in range(10)) and all(times(a, b) < M2 for a in range(n1) for b in range(n1))

# The squares. Families 0 and 1 have weight 1, 2 to 6 have weights (t - lo) (hi - t), and 7 to 16 have weights 1 / r.
# Symbols 0 to 9 are the unit vectors, and 10 to 13 the gradients. Each coefficient is step times (entry - zero).
def entries() -> Nat: ...
def low(i: Nat) -> Nat: ...
def middle(i: Nat) -> Nat: ...
def high(i: Nat) -> Nat: ...
def zero() -> Nat: ...
def rank(f: Nat) -> Nat: ...
def step(f: Nat) -> Real: ...
def edge(f: Nat) -> Nat: ...
def rows(f: Nat, s: Nat) -> Nat: ...
def start(f: Nat, s: Nat) -> Nat: ...
assert all(rows(f, s) <= n for f in range(17) for s in range(14)) and all(edge(2 + f) < 10 and all(rows(2 + f, s) <= n1 for s in range(14)) for f in range(5))
@table(entries())
def entry(i: Nat) -> Nat:
    return low(i) + 256 * middle(i) + 65536 * high(i)
@table(17, 14, n)
def total(f: Nat, s: Nat, a: Nat) -> Nat:
    return sum(entry(start(f, s) + a * rank(f) + c) for c in range(rank(f))) if a < rows(f, s) else 0
def dot(p: Nat, q: Nat, r: Nat) -> Nat:
    return sum(entry(p + c) * entry(q + c) for c in range(r))
def gram(f: Nat, s: Nat, u: Nat, a: Nat, b: Nat) -> Real:
    return real(dot(start(f, s) + a * rank(f), start(f, u) + b * rank(f), rank(f)) + rank(f) * zero() * zero()) - zero() * (total(f, s, a) + total(f, u, b))
def square(f: Nat, j: Nat, s: Nat, u: Nat) -> Real:
    return step(f) * step(f) * sum(gram(f, s, u, fa(j, l), fb(j, l)) if fa(j, l) < rows(f, s) and fb(j, l) < rows(f, u) else 0 for l in range(cnt(j)))
@table(5, M2, 14, 14)
def box0(f: Nat, j: Nat, s: Nat, u: Nat) -> Real:
    return square(2 + f, j, s, u) if u <= s else 0
def box1(f: Nat, j: Nat, s: Nat, u: Nat) -> Real:
    return -lo(edge(2 + f)) * (box0(f, j, s, u) if j < M2 else 0) + 1 * (0 if ex(j, edge(2 + f)) == 0 else box0(f, dn(j, edge(2 + f)), s, u))
def box2(f: Nat, j: Nat, s: Nat, u: Nat) -> Real:
    return hi(edge(2 + f)) * (box1(f, j, s, u) if j < M1 else 0) + -1 * (0 if ex(j, edge(2 + f)) == 0 else box1(f, dn(j, edge(2 + f)), s, u))
@table(M, 14, 14)
def base(j: Nat, s: Nat, u: Nat) -> Real:
    return sum(square(f, j, s, u) for f in range(2)) + sum(box2(f, j, s, u) for f in range(5)) if u <= s else 0

# The sum of the squares' images under the exchanges of identical particles.
def sym(g: Nat, s: Nat) -> Nat: ...
def sign(g: Nat, s: Nat) -> Real: ...
@table(4, M)
def mv(g: Nat, j: Nat) -> Nat:
    return sum(rk(e, sum(ex(j, sym(g, e + f)) for f in range(10 - e))) for e in range(10))
assert all(all(sym(g, s) < 14 and sym(g, sym(g, s)) == s for s in range(14))
           and all(sym(g, e) < 10 and lo(sym(g, e)) == lo(e) and hi(sym(g, e)) == hi(e) for e in range(10))
           and all(mv(g, j) < M and mv(g, mv(g, j)) == j and all(ex(mv(g, j), sym(g, e)) == ex(j, e) for e in range(10)) for j in range(M))
           for g in range(4))
def sos(j: Nat, s: Nat, u: Nat) -> Real:
    return sum(sign(g, s) * sign(g, u) * base(mv(g, j), max(sym(g, s), sym(g, u)), min(sym(g, s), sym(g, u))) for g in range(4))
@table(10, M)
def zbase(f: Nat, j: Nat) -> Real:
    return square(7 + f, j, 0, 0)
def zsos(e: Nat, j: Nat) -> Real:
    return sum(zbase(f, mv(g, j)) if sym(g, e) == edge(7 + f) else 0 for f in range(10) for g in range(4))

# The weight w, and its derivatives w2 in the distances.
def w(j: Nat) -> Real: ...
@table(10)
def slope(e: Nat) -> Real:
    return -1 / (aa(e) * (hi(e) - lo(e)))
def w0(e: Nat, j: Nat) -> Real:
    return slope(e) * ((ex(j, e) + 1) * w(up(j, e)))
def w1(e: Nat, j: Nat) -> Real:
    return -lo(e) * (w0(e, j) if j < M3 else 0) + 1 * (0 if ex(j, e) == 0 else w0(e, dn(j, e)))
def w2(e: Nat, j: Nat) -> Real:
    return -lo(e) * (w1(e, j) if j < M2 else 0) + 1 * (0 if ex(j, e) == 0 else w1(e, dn(j, e)))
def ww(j: Nat) -> Real:
    return w(j) if j < M2 else 0

# The vector field on particle i + 1 is the sum of G(i, e) n_e / w. G2 are the derivatives of G.
assert all(sos(M1 + j, 10 + i, e) == 0 for j in range(M - M1) for i in range(4) for e in range(10))
@table(M1, 4, 10)
def G(j: Nat, i: Nat, e: Nat) -> Real:
    return sos(j, 10 + i, e) - (inc(i + 1, e) - inc(0, e) / mass) / 4 * w2(e, j)
def G0(i: Nat, e: Nat, f: Nat, j: Nat) -> Real:
    return slope(f) * ((ex(j, f) + 1) * G(up(j, f), i, e))
def G1(i: Nat, e: Nat, f: Nat, j: Nat) -> Real:
    return -lo(f) * (G0(i, e, f, j) if j < M2 else 0) + 1 * (0 if ex(j, f) == 0 else G0(i, e, f, dn(j, f)))
def G2(i: Nat, e: Nat, f: Nat, j: Nat) -> Real:
    return -lo(f) * (G1(i, e, f, j) if j < M1 else 0) + 1 * (0 if ex(j, f) == 0 else G1(i, e, f, dn(j, f)))

# Multiples of the relation that the sides of triangle k add up to zero, dotted with n_h.
def tdeg() -> Nat: ...
def T0(k: Nat, h: Nat, j: Nat) -> Real: ...
assert tdeg() <= top
def T1(k: Nat, p: Nat, h: Nat, j: Nat) -> Real:
    return hi(tri(k, p)) * (T0(k, h, j) if j < sz(tdeg()) else 0) + -1 * (0 if ex(j, tri(k, p)) == 0 else T0(k, h, dn(j, tri(k, p))))
def T2(k: Nat, p: Nat, h: Nat, j: Nat) -> Real:
    return -lo(tri(k, (p + 1) % 3)) * (T1(k, p, h, j) if j < sz(tdeg() + 1) else 0) + 1 * (0 if ex(j, tri(k, (p + 1) % 3)) == 0 else T1(k, p, h, dn(j, tri(k, (p + 1) % 3))))
def T3(k: Nat, p: Nat, h: Nat, j: Nat) -> Real:
    return -lo(tri(k, (p + 2) % 3)) * (T2(k, p, h, j) if j < sz(tdeg() + 2) else 0) + 1 * (0 if ex(j, tri(k, (p + 2) % 3)) == 0 else T2(k, p, h, dn(j, tri(k, (p + 2) % 3))))
def T4(e: Nat, h: Nat, j: Nat) -> Real:
    return sum((aa(e) if p < 2 else -aa(e)) * T3(k, p, h, j) if tri(k, p) == e else 0 for k in range(10) for p in range(3)) if j < sz(tdeg() + 3) else 0

# What the squares leave of the coefficients of n_e.n_f, D_i.D_k and 1 / r_e.
@table(M, 10, 10)
def nn(j: Nat, e: Nat, f: Nat) -> Real:
    return sum(inc(i + 1, f) * G2(i, e, f, j) for i in range(4)) - T4(e, f, j) - sos(j, e, f)
def dd(j: Nat, i: Nat, k: Nat) -> Real:
    return ((real(1) if i == k else 0) + 1 / mass) / 2 * ww(j) - sos(j, 10 + i, 10 + k)
@table(10, M)
def zz(e: Nat, j: Nat) -> Real:
    return chg(head(e)) * chg(tail(e)) * ww(j) + (sum(2 * inc(i + 1, e) * G(j, i, e) for i in range(4)) if j < M1 else 0) - zsos(e, j)
# Since a (hi - t) / r = t - lo, all but the value at r = 0 of the last of them moves to the coefficient of 1.
def divided(e: Nat, j: Nat, k: Nat) -> Real:
    return 0 if k == 0 else hi(e) * divided(e, up(j, e), k - 1) - zz(e, up(j, e)) / aa(e) if j < M1 else 0
@table(10, M1)
def Z0(e: Nat, j: Nat) -> Real:
    return divided(e, j, top + 3)
def Z1(e: Nat, j: Nat) -> Real:
    return hi(e) * (Z0(e, j) if j < M1 else 0) + -1 * (0 if ex(j, e) == 0 else Z0(e, dn(j, e)))
def Z2(e: Nat, j: Nat) -> Real:
    return -lo(e) * (Z0(e, j) if j < M1 else 0) + 1 * (0 if ex(j, e) == 0 else Z0(e, dn(j, e)))

# So 15 small polynomials must be positive, even after each coefficient is changed by up to its slack.
@table(15, M)
def left(c: Nat, j: Nat) -> Real:
    return zz(c, j) - aa(c) * Z1(c, j) if c < 10 else dd(j, c - 10, c - 10) if c < 14 else sum(nn(j, e, e) + Z2(e, j) for e in range(10)) - energy * ww(j)
@table(15, M)
def slack(c: Nat, j: Nat) -> Real:
    return 0 if c < 10 else sum(0 if c - 10 == k else abs(dd(j, c - 10, k) + dd(j, k, c - 10)) / 2 for k in range(4)) if c < 14 else sum(
        0 if e == f else abs(nn(j, e, f) + nn(j, f, e)) / 2 for e in range(10) for f in range(10))

# Each is diagonally dominant: a monomial is charged to the squares of its factors, and a square may pass its load to a divisor.
def balanced(a: Nat, b: Nat) -> Nat:
    return 1 if rest(a, 0) <= rest(b, 0) + 1 and rest(b, 0) <= rest(a, 0) + 1 else 0
@table(M)
def ways(j: Nat) -> Nat:
    return sum(balanced(fa(j, l), fb(j, l)) for l in range(cnt(j)))
def own(c: Nat, a: Nat) -> Real:
    return left(c, times(a, a))
@table(15, M)
def need(c: Nat, j: Nat) -> Real:
    return slack(c, j) + abs(left(c, j) - sum((own(c, fa(j, l)) if fa(j, l) == fb(j, l) else 0) if fa(j, l) < n and fb(j, l) < n else 0 for l in range(cnt(j))))
def share(c: Nat, a: Nat, b: Nat) -> Real:
    return need(c, times(a, b)) / ways(times(a, b)) + 1e-25 if balanced(a, b) == 1 else 0
assert all(need(c, j) <= sum(abs(share(c, fa(j, l), fb(j, l))) if fa(j, l) < n and fb(j, l) < n else 0 for l in range(cnt(j))) for j in range(M) for c in range(15))
@table(15, n)
def load(c: Nat, a: Nat) -> Real:
    return sum(abs(share(c, a, b)) + abs(share(c, b, a)) for b in range(n)) / 2
@table(15, n)
def parent(c: Nat, a: Nat) -> Nat:
    return 0 if c < 10 and 0 < ex(a, c) else a if c == 14 or a < n1 else sum(rk(f, rest(a, f) - 1) for f in range(10))
def passed(c: Nat, a: Nat) -> Real:
    return load(c, a) + 1e-22
assert all(parent(c, a) < n and all(ex(parent(c, a), e) <= ex(a, e) for e in range(10)) and 0 <= passed(c, a)
           and (1e-22 if a == 0 else 0) + load(c, a) + sum(passed(c, b) if parent(c, b) == a else 0 for b in range(n)) <= own(c, a) + passed(c, a)
           for a in range(n) for c in range(15))

# The upper bound: a sum of Gaussians exp(-y.A y - eps x0.x0), where y holds the light particles' positions from the nucleus x0.
upper = -real(0.8099201)
eps = 1e-12
def terms() -> Nat: ...
def width(k: Nat, p: Nat) -> Real: ...
def amplitude(k: Nat) -> Real: ...
def swap(g: Nat, i: Nat) -> Nat: ...
count = 4 * terms()
def packed(i: Nat, j: Nat) -> Nat:
    return max(i, j) * (max(i, j) + 1) // 2 + min(i, j)
@table(count, 4, 4)
def AA(k: Nat, i: Nat, j: Nat) -> Real:
    return width(k // 4, packed(swap(k % 4, i), swap(k % 4, j)))
assert all(psd(4, lambda i, j: AA(k, i, j) - (eps if i == j else 0)) for k in range(count))
@table(count, 4, 4)
def AM(k: Nat, i: Nat, a: Nat) -> Real:
    return AA(k, a, i) + sum(AA(k, b, i) for b in range(4)) / mass
@table(10)
def strength(e: Nat) -> Real:
    return chg(head(e)) * chg(tail(e)) * (2 / sqrt(pi))
def skip(i: Nat, u: Nat) -> Nat:
    return u if u < i else u + 1
def det3(a: Real, b: Real, c: Real, d: Real, e: Real, f: Real, g: Real, h: Real, i: Real) -> Real:
    return a * (e * i - f * h) - b * (d * i - f * g) + c * (d * h - e * g)
# The matrix element of H - upper, up to a constant factor.
def element(k: Nat, l: Nat) -> Real:
    @table(4, 4)
    def B(i: Nat, j: Nat) -> Real:
        return AA(k, i, j) + AA(l, i, j)
    @table(4, 4)
    def minor(i: Nat, j: Nat) -> Real:
        return det3(B(skip(i, 0), skip(j, 0)), B(skip(i, 0), skip(j, 1)), B(skip(i, 0), skip(j, 2)),
                    B(skip(i, 1), skip(j, 0)), B(skip(i, 1), skip(j, 1)), B(skip(i, 1), skip(j, 2)),
                    B(skip(i, 2), skip(j, 0)), B(skip(i, 2), skip(j, 1)), B(skip(i, 2), skip(j, 2)))
    D = B(0, 0) * minor(0, 0) - B(0, 1) * minor(0, 1) + B(0, 2) * minor(0, 2) - B(0, 3) * minor(0, 3)
    @table(5, 5)
    def C(i: Nat, j: Nat) -> Real:
        return 0 if i == 0 or j == 0 else (minor(j - 1, i - 1) if (i + j) % 2 == 0 else -minor(j - 1, i - 1)) / D
    return (3 * (eps / (2 * mass) + sum(C(i + 1, j + 1) * sum(AM(k, i, a) * AA(l, a, j) for a in range(4)) for i in range(4) for j in range(4)))
            + sum(strength(e) / sqrt(C(head(e), head(e)) - C(head(e), tail(e)) - C(tail(e), head(e)) + C(tail(e), tail(e))) for e in range(10))
            - upper) / sqrt(D) ** 3
assert sum(amplitude(k // 4) * (amplitude(k // 4) * element(k, k) + 2 * sum(amplitude(l // 4) * element(k, l) for l in range(k))) for k in range(count)) < 0
```

The certificate's arrays, by value or by size: tri = [[2, 0, 1], [4, 0, 3], [5, 1, 3], [5, 2, 4], [7, 0, 6], [8, 1, 6], [8, 2, 7], [9, 3, 6], [9, 4, 7], [9, 5, 8]]; aa = [2.2, 2.2, 2.2, 2.2, 2.2, 2.2, 2.2, 2.2, 2.2, 2.2]; lo: 10; hi = [0.9135008334070885, 0.9135008334070885, 1.0, 1.0, 1.0, 1.0, 1.0, 1.0, 1.0, 1.0]; degree = 4; sz = [0, 1, 11, 66, 286, 1001, 3003, 8008, 19448, 43758]; ex: 43758 × 10; most = 70; rk: 10 × 9; entries = 3326554; low: 3326554; middle: 3326554; high: 3326554; zero = 55017600; rank = [128, 77, 64, 32, 64, 64, 32, 32, 32, 32, 32, 32, 16, 16, 16, 16, 16]; step: 17; edge = [0, 0, 0, 2, 3, 4, 9, 0, 2, 3, 4, 9, 0, 2, 3, 4, 9]; rows: 17 × 14; start: 17 × 14; sym: 4 × 14; sign: 4 × 14; w: 8008; tdeg = 4; T0: 10 × 10 × 286; terms = 720; width: 720 × 10; amplitude: 720; swap = [[0, 1, 2, 3], [0, 1, 3, 2], [1, 0, 2, 3], [1, 0, 3, 2]].

## Proof

Comments that start with `-->` or `/->` are Lean's own output: what is new in the first goal and its hypotheses before the next tactic, apart from very long entries. In them, … is a subterm that hasn't changed since that goal or hypothesis was last shown.

```lean
/-! ## The certificate, as an inequality between polynomials -/
namespace Numerics
open Finset
noncomputable section

def mono (t : ℕ → ℝ) (j : ℕ) : ℝ := ∏ e ∈ range 10, t e ^ ex j e
/-- The value at `t` of the polynomial with the `K` coefficients `c`. -/
def ev (t : ℕ → ℝ) (K : ℕ) (c : ℕ → ℝ) : ℝ := ∑ j ∈ range K, c j * mono t j
/-- Its derivative in `t f`. -/
def dev (t : ℕ → ℝ) (f K : ℕ) (c : ℕ → ℝ) : ℝ :=
  ∑ j ∈ range K, c j * ((∏ e ∈ (range 10).erase f, t e ^ ex j e) * (ex j f * t f ^ (ex j f - 1)))
def Box (t : ℕ → ℝ) : Prop := ∀ e < 10, lo e ≤ t e ∧ t e ≤ hi e
def PSD (Q : ℕ → ℕ → ℝ) : Prop := ∀ v : ℕ → ℝ, 0 ≤ ∑ s ∈ range 14, ∑ u ∈ range 14, Q s u * (v s * v u)

variable {t : ℕ → ℝ}

lemma ev_add {K c d} : ev t K (fun j => c j + d j) = ev t K c + ev t K d := by
  simp only [ev, add_mul, sum_add_distrib]
lemma ev_sub {K c d} : ev t K (fun j => c j - d j) = ev t K c - ev t K d := by
  simp only [ev, sub_mul, sum_sub_distrib]
lemma ev_mul {K a c} : ev t K (fun j => a * c j) = a * ev t K c := by
  simp only [ev, mul_sum, mul_assoc]
lemma ev_sum {K} {s : Finset ℕ} {c : ℕ → ℕ → ℝ} :
    ev t K (fun j => ∑ i ∈ s, c i j) = ∑ i ∈ s, ev t K (c i) := by
  simp only [ev, sum_mul]; /-> ⊢ ∑ x ∈ range K, ∑ i ∈ s, c i x * mono t x = ∑ i ∈ s, ∑ j ∈ range K, c i j * mono t j -/ exact sum_comm
lemma ev_ite {K c} {p : Prop} [Decidable p] :
    ev t K (fun j => if p then c j else 0) = if p then ev t K c else 0 := by
  split_ifs <;> simp [ev]
lemma ev_cut {K L c} (h : K ≤ L) : ev t L (fun j => if j < K then c j else 0) = ev t K c := by
  simp only [ev, ite_mul, zero_mul, ← sum_filter]
  --> ⊢ ∑ a ∈ range L with a < K, c a * mono t a = ∑ a ∈ range K, c a * mono t a
  congr 1; ext j; simp; /-> j : ℕ  ⊢ j < K → j < L -/ omega

lemma PSD.sum {s : Finset ℕ} {Q : ℕ → ℕ → ℕ → ℝ} (h : ∀ i ∈ s, PSD (Q i)) :
    PSD fun a b => ∑ i ∈ s, Q i a b := fun v => by
  --> ⊢ 0 ≤ ∑ s_1 ∈ range 14, ∑ u ∈ range 14, (fun a b => ∑ i ∈ s, Q i a b) s_1 u * (v s_1 * v u)
  refine (sum_nonneg fun i hi => h i hi v).trans_eq ?_
  --> ⊢ ∑ i ∈ s, ∑ s ∈ range 14, ∑ u ∈ range 14, Q i s u * (v s * v u) = …
  simp only [sum_mul]
  --> ⊢ … = ∑ x ∈ range 14, ∑ x_1 ∈ range 14, ∑ i ∈ s, Q i x x_1 * (v x * v x_1)
  rw [sum_comm]; /-> ⊢ ∑ y ∈ range 14, ∑ x ∈ s, ∑ u ∈ range 14, Q x y u * (v y * v u) = … -/ exact sum_congr rfl fun _ _ => sum_comm
lemma PSD.add {P Q} (h : PSD P) (k : PSD Q) : PSD fun a b => P a b + Q a b := fun v => by
  --> ⊢ 0 ≤ ∑ s ∈ range 14, ∑ u ∈ range 14, (fun a b => P a b + Q a b) s u * (v s * v u)
  simp only [add_mul, sum_add_distrib]; /-> ⊢ 0 ≤ ∑ x ∈ range 14, ∑ x_1 ∈ range 14, P x x_1 * (v x * v x_1) + ∑ x ∈ range 14, ∑ x_1 ∈ range 14, Q x x_1 * (v x * v x_1) -/ exact add_nonneg (h v) (k v)
lemma PSD.mul {Q} {c : ℝ} (hc : 0 ≤ c) (h : PSD Q) : PSD fun a b => c * Q a b := fun v => by
  --> ⊢ 0 ≤ ∑ s ∈ range 14, ∑ u ∈ range 14, (fun a b => c * Q a b) s u * (v s * v u)
  simp only [mul_assoc c, ← mul_sum]; /-> ⊢ 0 ≤ c * ∑ i ∈ range 14, ∑ i_1 ∈ range 14, Q i i_1 * (v i * v i_1) -/ exact mul_nonneg hc (h v)
lemma PSD.outer (p : ℕ → ℝ) : PSD fun a b => p a * p b := fun v => by
  --> ⊢ 0 ≤ ∑ s ∈ range 14, ∑ u ∈ range 14, (fun a b => p a * p b) s u * (v s * v u)
  refine (mul_self_nonneg (∑ s ∈ range 14, p s * v s)).trans_eq ?_
  --> ⊢ (∑ s ∈ range 14, p s * v s) * ∑ s ∈ range 14, p s * v s = …
  rw [sum_mul_sum]; /-> ⊢ ∑ i ∈ range 14, ∑ j ∈ range 14, p i * v i * (p j * v j) = … -/ exact sum_congr rfl fun _ _ => sum_congr rfl fun _ _ => by ring

@[to_additive]
lemma prod_invol {R} [CommMonoid R] {K : ℕ} (σ : ℕ → ℕ) (h : ∀ i < K, σ i < K ∧ σ (σ i) = i)
    {f g : ℕ → R} (k : ∀ i < K, f i = g (σ i)) : ∏ i ∈ range K, f i = ∏ i ∈ range K, g i := by
  apply prod_nbij' σ σ <;> simp only [mem_range] <;> grind

def root (t : ℕ → ℝ) (f c s : ℕ) : ℝ :=
  step f * ∑ a ∈ range (rows f s), ((entry (start f s + a * rank f + c) : ℝ) - zero) * mono t a
def Sq (t : ℕ → ℝ) (f s u : ℕ) : ℝ := ∑ c ∈ range (rank f), root t f c s * root t f c u
lemma Sq_psd (f) : PSD (Sq t f) := PSD.sum fun _ _ => PSD.outer _
lemma Sq_comm (f s u) : Sq t f s u = Sq t f u s := by simp only [Sq, mul_comm]
def Base (t : ℕ → ℝ) (s u : ℕ) : ℝ := ∑ f ∈ range 2, Sq t f s u + ∑ f ∈ range 5,
  (hi (edge (2 + f)) + -1 * t (edge (2 + f))) * ((-lo (edge (2 + f)) + 1 * t (edge (2 + f))) * Sq t (2 + f) s u)

lemma gram_eq {f s u a b} (ha : a < rows f s) (hb : b < rows f u) : gram f s u a b = ∑ c ∈ range (rank f),
    ((entry (start f s + a * rank f + c) : ℝ) - zero) * ((entry (start f u + b * rank f + c) : ℝ) - zero) := by
  simp only [gram, total, dot, if_pos ha, if_pos hb]
  --> ⊢ ↑(∑ c ∈ range (rank f), entry (start f s + a * rank f + c) * entry (start f u + b * rank f + c) + rank f * zero * zero) - ↑(zero * (∑ c ∈ range (rank f), entry (start f s + a * rank f + c) + ∑ c ∈ range (rank f), entry (start f u + b * rank f + c))) = …
  push_cast
  --> ⊢ ∑ x ∈ range (rank f), ↑(entry (start f s + a * rank f + x)) * ↑(entry (start f u + b * rank f + x)) + ↑(rank f) * ↑zero * ↑zero - ↑zero * (∑ x ∈ range (rank f), ↑(entry (start f s + a * rank f + x)) + ∑ x ∈ range (rank f), ↑(entry (start f u + b * rank f + x))) = …
  simp only [sub_mul, mul_sub, sum_sub_distrib, ← mul_sum, ← sum_mul, sum_const, card_range, nsmul_eq_mul]
  --> ⊢ … = ∑ x ∈ range (rank f), ↑(entry (start f s + a * rank f + x)) * ↑(entry (start f u + b * rank f + x)) - ↑zero * ∑ i ∈ range (rank f), ↑(entry (start f u + b * rank f + i)) - ((∑ i ∈ range (rank f), ↑(entry (start f s + a * rank f + i))) * ↑zero - ↑zero * (↑(rank f) * ↑zero))
  ring

def evabs (t : ℕ → ℝ) (c : ℕ → ℝ) : ℝ := ev (fun e => |t e|) M c
lemma mono_abs (j) : mono (fun e => |t e|) j = |mono t j| := by simp only [mono, abs_prod, abs_pow]
lemma abs_ev (c) : |ev t M c| ≤ evabs t fun j => |c j| :=
  (abs_sum_le_sum_abs _ _).trans_eq (by simp only [evabs, ev, mono_abs, abs_mul])

/-- Gershgorin's bound, for a matrix of polynomials. -/
lemma gersh (N : ℕ) (R : ℕ → ℕ → ℕ → ℝ) (g : ℕ → ℕ → ℝ) (hs : ∀ e f, g e f = g f e)
    (hg : ∀ e f, |g e f| ≤ (g e e + g f f) / 2) :
    ∑ e ∈ range N, (ev t M (fun j => R j e e) -
      evabs t fun j => ∑ f ∈ range N, if e = f then 0 else |R j e f + R j f e| / 2) * g e e ≤
    ∑ e ∈ range N, ∑ f ∈ range N, ev t M (fun j => R j e f) * g e f := by
  set A : ℕ → ℕ → ℝ := fun e f => ev t M (fun j => R j e f) * g e f -
    ((if e = f then ev t M (fun j => R j e e) else 0) -
      evabs t fun j => if e = f then 0 else |R j e f + R j f e| / 2) * g e e with hA
  have h1 (e f) : 0 ≤ A e f + A f e := by
    by_cases h : e = f
    --> h : e = f
    · simp [hA, h, evabs, ev]
    --> h : ¬e = f
    have h2 := abs_ev (t := t) fun j => R j e f + R j f e
    --> h2 : |ev t M fun j => R j e f + R j f e| ≤ evabs t fun j => |R j e f + R j f e|
    have h3 := mul_le_mul h2 (hg e f) (abs_nonneg _) ((abs_nonneg _).trans h2)
    --> h3 : |ev t M fun j => R j e f + R j f e| * |g e f| ≤ (evabs t fun j => |R j e f + R j f e|) * ((g e e + g f f) / 2)
    rw [← abs_mul, ev_add] at h3
    --> h3 : |((ev t M fun j => R j e f) + ev t M fun j => R j f e) * g e f| ≤ …
    simp only [hA, if_neg h, if_neg (Ne.symm h), hs f e, add_comm (R _ f e), div_eq_inv_mul, evabs, ev_mul] at h3 ⊢
    --> h3 : … ≤ (ev (fun e => |t e|) M fun j => |R j e f + R j f e|) * (2⁻¹ * (g e e + g f f))
    --> ⊢ 0 ≤ (ev t M fun j => R j e f) * g e f - (0 - 2⁻¹ * ev (fun e => |t e|) M fun j => |R j e f + R j f e|) * g e e + ((ev t M fun j => R j f e) * g e f - (0 - 2⁻¹ * ev (fun e => |t e|) M fun j => |R j e f + R j f e|) * g f f)
    linarith [(abs_le.1 h3).1]
  have h2 : 0 ≤ ∑ e ∈ range N, ∑ f ∈ range N, (A e f + A f e) := sum_nonneg fun _ _ => sum_nonneg fun _ _ => h1 _ _
  simp only [sum_add_distrib] at h2
  --> h2 : 0 ≤ ∑ x ∈ range N, ∑ x_1 ∈ range N, A x x_1 + ∑ x ∈ range N, ∑ x_1 ∈ range N, A x_1 x
  rw [sum_comm (f := fun e f => A f e)] at h2
  --> h2 : 0 ≤ ∑ x ∈ range N, ∑ x_1 ∈ range N, A x x_1 + ∑ y ∈ range N, ∑ x ∈ range N, A y x
  rw [← sub_nonneg, ← sum_sub_distrib]
  --> ⊢ 0 ≤ ∑ x ∈ range N, (∑ f ∈ range N, (ev t M fun j => R j x f) * g x f - ((ev t M fun j => R j x x) - evabs t fun j => ∑ f ∈ range N, if x = f then 0 else |R j x f + R j f x| / 2) * g x x)
  refine le_of_le_of_eq (b := ∑ e ∈ range N, ∑ f ∈ range N, A e f) (by linarith) (sum_congr rfl fun e he => ?_)
  --> e : ℕ;  he : e ∈ range N
  --> ⊢ ∑ f ∈ range N, A e f = ∑ f ∈ range N, (ev t M fun j => R j e f) * g e f - ((ev t M fun j => R j e e) - evabs t fun j => ∑ f ∈ range N, if e = f then 0 else |R j e f + R j f e| / 2) * g e e
  simp only [hA, sum_sub_distrib, ← sum_mul, sum_ite_eq, if_pos he, evabs, ev_sum]

def Wv (t : ℕ → ℝ) : ℝ := ev t M2 w
def Gv (t : ℕ → ℝ) (i e : ℕ) : ℝ := ev t M1 fun j => G j i e
/-- The derivative of a polynomial in the distance of pair `f`. -/
def radial (t : ℕ → ℝ) (f K : ℕ) (c : ℕ → ℝ) : ℝ := dev t f K c * (slope f * (t f - lo f) ^ 2)
def Wd (t : ℕ → ℝ) (f : ℕ) : ℝ := radial t f M2 w
def Gd (t : ℕ → ℝ) (i e f : ℕ) : ℝ := radial t f M1 fun j => G j i e
def side (t : ℕ → ℝ) (k p : ℕ) : ℝ := (if p < 2 then aa (tri k p) else -aa (tri k p)) *
  ((hi (tri k p) - t (tri k p)) * (t (tri k ((p + 1) % 3)) - lo (tri k ((p + 1) % 3))) *
    (t (tri k ((p + 2) % 3)) - lo (tri k ((p + 2) % 3))))

variable (F : Facts)
include F

lemma sz_le {k l} (h : k ≤ l) (hl : l ≤ top + 3) : sz k ≤ sz l := by
  induction h with
  --> hl : k ≤ top + 3  ⊢ sz k ≤ sz k
  | refl => rfl
  --> a✝ : k.le m✝;  ih : m✝ ≤ top + 3 → sz k ≤ sz m✝;  hl : m✝.succ ≤ top + 3  ⊢ sz k ≤ sz m✝.succ
  | step _ ih => exact (ih (by omega)).trans (F.2.2.1 _ (by omega)).1
lemma M1_le : M1 ≤ M := sz_le F (by omega) le_rfl
lemma M2_le : M2 ≤ M := sz_le F (by omega) le_rfl

lemma sum_up {k e} (hk : k < top + 3) (he : e < 10) (φ : ℕ → ℝ) (h0 : ∀ j, ex j e = 0 → φ j = 0) :
    ∑ j ∈ range (sz (k + 1)), φ j = ∑ j ∈ range (sz k), φ (up j e) := by
  obtain ⟨h1, h2⟩ := (F.2.2.1 k hk).2 e he
  --> h1 : ∀ j < sz k, up j e < sz (k + 1) ∧ dn (up j e) e = j ∧ ∀ f < 10, ex (up j e) f = ex j f + if f = e then 1 else 0
  --> h2 : ∀ j < sz (k + 1), ex j e = 0 ∨ dn j e < sz k ∧ up (dn j e) e = j
  symm
  --> ⊢ ∑ j ∈ range (sz k), φ (up j e) = ∑ j ∈ range (sz (k + 1)), φ j
  apply sum_bij_ne_zero fun j _ _ => up j e
  --> ⊢ ∀ a ∈ range (sz k), φ (up a e) ≠ 0 → up a e ∈ range (sz (k + 1))
  · intro j hj _; /-> j : ℕ;  hj : j ∈ range (sz k);  h₂✝ : φ (up j e) ≠ 0  ⊢ up j e ∈ range (sz (k + 1)) -/ exact mem_range.2 (h1 j (mem_range.1 hj)).1
  --> ⊢ ∀ a₁ ∈ range (sz k), φ (up a₁ e) ≠ 0 → ∀ a₂ ∈ range (sz k), φ (up a₂ e) ≠ 0 → up a₁ e = up a₂ e → a₁ = a₂
  · intro a ha _ b hb _ h
    --> a : ℕ;  ha : a ∈ range (sz k);  h₁₂✝ : φ (up a e) ≠ 0;  b : ℕ;  hb : b ∈ range (sz k)
    --> h₂₂✝ : φ (up b e) ≠ 0;  h : up a e = up b e  ⊢ a = b
    rw [← (h1 a (mem_range.1 ha)).2.1, h, (h1 b (mem_range.1 hb)).2.1]
  --> ⊢ ∀ b ∈ range (sz (k + 1)), φ b ≠ 0 → ∃ a, ∃ (_ : a ∈ range (sz k)) (_ : φ (up a e) ≠ 0), up a e = b
  · intro j hj h
    --> j : ℕ;  hj : j ∈ range (sz (k + 1));  h : φ j ≠ 0
    --> ⊢ ∃ a, ∃ (_ : a ∈ range (sz k)) (_ : φ (up a e) ≠ 0), up a e = j
    obtain ⟨h3, h4⟩ := (h2 j (mem_range.1 hj)).resolve_left (mt (h0 j) h)
    --> h3 : dn j e < sz k;  h4 : up (dn j e) e = j
    exact ⟨dn j e, mem_range.2 h3, by rwa [h4], h4⟩
  --> ⊢ ∀ a ∈ range (sz k), φ (up a e) ≠ 0 → φ (up a e) = φ (up a e)
  · intros; /-> h₁✝ : a✝ ∈ range (sz k);  h₂✝ : φ (up a✝ e) ≠ 0  ⊢ φ (up a✝ e) = φ (up a✝ e) -/ rfl

lemma ev_lin (k) {e} (hk : k < top + 3) (he : e < 10) (u v : ℝ) (c : ℕ → ℝ) :
    ev t (sz (k + 1)) (fun j => u * (if j < sz k then c j else 0) + v * (if ex j e = 0 then 0 else c (dn j e))) =
      (u + v * t e) * ev t (sz k) c := by
  have : ev t (sz (k + 1)) (fun j => if ex j e = 0 then 0 else c (dn j e)) = t e * ev t (sz k) c := by
    rw [ev, sum_up F hk he _ (fun j h => by simp [h]), ev, mul_sum]
    --> ⊢ ∑ j ∈ range (sz k), (if ex (up j e) e = 0 then 0 else c (dn (up j e) e)) * mono t (up j e) = ∑ i ∈ range (sz k), t e * (c i * mono t i)
    refine sum_congr rfl fun j hj => ?_
    --> j : ℕ;  hj : j ∈ range (sz k)
    --> ⊢ (if ex (up j e) e = 0 then 0 else c (dn (up j e) e)) * mono t (up j e) = t e * (c j * mono t j)
    obtain ⟨-, h1, h2⟩ := ((F.2.2.1 k hk).2 e he).1 j (mem_range.1 hj)
    --> h1 : dn (up j e) e = j;  h2 : ∀ f < 10, ex (up j e) f = ex j f + if f = e then 1 else 0
    have : mono t (up j e) = mono t j * t e := by
      rw [mono, prod_congr rfl fun f hf => by rw [h2 f (mem_range.1 hf), pow_add], prod_mul_distrib]
      --> ⊢ ((∏ x ∈ range 10, t x ^ ex j x) * ∏ x ∈ range 10, t x ^ if x = e then 1 else 0) = mono t j * t e
      simp [mono, he]
    rw [this, h1, h2 e he]; simp; /-> ⊢ c j * (mono t j * t e) = t e * (c j * mono t j) -/ ring
  rw [ev_add, ev_mul, ev_mul, this, ev_cut (F.2.2.1 k hk).1]; /-> ⊢ u * ev t (sz k) c + v * (t e * ev t (sz k) c) = (u + v * t e) * ev t (sz k) c -/ ring

lemma ev_diff (k) {e} (hk : k < top + 3) (he : e < 10) (s : ℝ) (c : ℕ → ℝ) :
    ev t (sz k) (fun j => s * ((ex j e + 1 : ℕ) * c (up j e))) = s * dev t e (sz (k + 1)) c := by
  rw [ev_mul, dev, sum_up F hk he _ (fun j h => by simp [h]), ev]
  --> ⊢ s * ∑ j ∈ range (sz k), ↑(ex j e + 1) * c (up j e) * mono t j = s * ∑ j ∈ range (sz k), c (up j e) * ((∏ e_1 ∈ (range 10).erase e, t e_1 ^ ex (up j e) e_1) * (↑(ex (up j e) e) * t e ^ (ex (up j e) e - 1)))
  refine congrArg _ (sum_congr rfl fun j hj => ?_)
  --> j : ℕ;  hj : j ∈ range (sz k)
  --> ⊢ ↑(ex j e + 1) * c (up j e) * mono t j = c (up j e) * ((∏ e_1 ∈ (range 10).erase e, t e_1 ^ ex (up j e) e_1) * (↑(ex (up j e) e) * t e ^ (ex (up j e) e - 1)))
  obtain ⟨-, -, h2⟩ := ((F.2.2.1 k hk).2 e he).1 j (mem_range.1 hj)
  --> h2 : ∀ f < 10, ex (up j e) f = ex j f + if f = e then 1 else 0
  rw [prod_congr rfl fun f hf => by
    --> f : ℕ;  hf : f ∈ (range 10).erase e  ⊢ t f ^ ex (up j e) f = ?m.122 f
    rw [h2 f (mem_range.1 (mem_of_mem_erase hf)), if_neg (ne_of_mem_erase hf)], h2 e he, mono,
    ← prod_erase_mul _ _ (mem_range.2 he)]
  --> ⊢ ↑(ex j e + 1) * c (up j e) * ((∏ x ∈ (range 10).erase e, t x ^ ex j x) * t e ^ ex j e) = c (up j e) * ((∏ f ∈ (range 10).erase e, t f ^ (ex j f + 0)) * (↑(ex j e + if e = e then 1 else 0) * t e ^ ((ex j e + if e = e then 1 else 0) - 1)))
  simp; /-> ⊢ (↑(ex j e) + 1) * c (up j e) * … = c (up j e) * ((∏ x ∈ (range 10).erase e, t x ^ ex j x) * ((↑(ex j e) + 1) * t e ^ ex j e)) -/ ring

lemma ev_conv {p q K} (hp : p ≤ n) (hq : q ≤ n) (hK : K ≤ M) (h : ∀ a < p, ∀ b < q, times a b < K)
    (φ : ℕ → ℕ → ℝ) :
    ev t K (fun j => ∑ l ∈ range (cnt j), if fa j l < p ∧ fb j l < q then φ (fa j l) (fb j l) else 0) =
      ∑ a ∈ range p, ∑ b ∈ range q, φ a b * (mono t a * mono t b) := by
  have h1 (a b) (k : a < p ∧ b < q) := F.2.2.2.1 a (by omega) b (by omega)
  --> h1 : ∀ (a b : ℕ), a < p ∧ b < q → times a b < M ∧ pos a b < cnt (times a b) ∧ fa (times a b) (pos a b) = a ∧ fb (times a b) (pos a b) = b ∧ ∀ e < 10, ex (times a b) e = ex a e + ex b e
  have h2 (j) (k : j < K) := F.2.2.2.2.1 j (by omega)
  --> h2 : ∀ j < K, ∀ l < cnt j, times (fa j l) (fb j l) = j ∧ pos (fa j l) (fb j l) = l
  simp only [ev, sum_mul, ← sum_filter]
  --> ⊢ ∑ x ∈ range K, ∑ i ∈ range (cnt x) with fa x i < p ∧ fb x i < q, φ (fa x i) (fb x i) * mono t x = …
  rw [sum_sigma', ← sum_product']
  --> ⊢ ∑ x ∈ (range K).sigma fun x => {a ∈ range (cnt x) | fa x a < p ∧ fb x a < q}, φ (fa x.fst x.snd) (fb x.fst x.snd) * mono t x.fst = ∑ x ∈ range p ×ˢ range q, φ x.1 x.2 * (mono t x.1 * mono t x.2)
  symm
  --> ⊢ … = ∑ x ∈ (range K).sigma fun x => {a ∈ range (cnt x) | fa x a < p ∧ fb x a < q}, φ (fa x.fst x.snd) (fb x.fst x.snd) * mono t x.fst
  apply sum_nbij' (fun x => ⟨times x.1 x.2, pos x.1 x.2⟩) (fun x => (fa x.1 x.2, fb x.1 x.2)) <;>
    simp only [mem_product, mem_sigma, mem_filter, mem_range, Prod.forall, Sigma.forall]
  --> ⊢ ∀ (a b : ℕ), a < p ∧ b < q → times a b < K ∧ pos a b < cnt (times a b) ∧ fa (times a b) (pos a b) < p ∧ fb (times a b) (pos a b) < q
  · intro a b k; obtain ⟨-, k1, k2, k3, -⟩ := h1 a b k
    --> a b : ℕ;  k : a < p ∧ b < q;  k1 : pos a b < cnt (times a b);  k2 : fa (times a b) (pos a b) = a
    --> k3 : fb (times a b) (pos a b) = b
    exact ⟨h a k.1 b k.2, k1, by rwa [k2, k3]⟩
  --> ⊢ ∀ (a b : ℕ), a < K ∧ b < cnt a ∧ fa a b < p ∧ fb a b < q → fa a b < p ∧ fb a b < q
  · exact fun _ _ k => k.2.2
  --> ⊢ ∀ (a b : ℕ), a < p ∧ b < q → (fa (times a b) (pos a b), fb (times a b) (pos a b)) = (a, b)
  · intro a b k; obtain ⟨-, -, k2, k3, -⟩ := h1 a b k; /-> a b : ℕ;  k : a < p ∧ b < q;  k2 : fa (times a b) (pos a b) = a;  k3 : fb (times a b) (pos a b) = b -/ rw [k2, k3]
  --> ⊢ ∀ (a b : ℕ), a < K ∧ b < cnt a ∧ fa a b < p ∧ fb a b < q → ⟨times (fa a b) (fb a b), pos (fa a b) (fb a b)⟩ = ⟨a, b⟩
  · intro j l k; obtain ⟨k1, k2⟩ := h2 j k.1 l k.2.1; /-> j l : ℕ;  k : j < K ∧ l < cnt j ∧ fa j l < p ∧ fb j l < q;  k1 : times (fa j l) (fb j l) = j;  k2 : pos (fa j l) (fb j l) = l  ⊢ ⟨times (fa j l) (fb j l), pos (fa j l) (fb j l)⟩ = ⟨j, l⟩ -/ rw [k1, k2]
  --> ⊢ ∀ (a b : ℕ), a < p ∧ b < q → φ a b * (mono t a * mono t b) = φ (fa (times a b) (pos a b)) (fb (times a b) (pos a b)) * mono t (times a b)
  · intro a b k; obtain ⟨-, -, k2, k3, k4⟩ := h1 a b k
    --> a b : ℕ;  k : a < p ∧ b < q;  k2 : fa (times a b) (pos a b) = a;  k3 : fb (times a b) (pos a b) = b
    --> k4 : ∀ e < 10, ex (times a b) e = ex a e + ex b e
    simp only [k2, k3, mono, ← prod_mul_distrib]
    --> ⊢ φ a b * ∏ x ∈ range 10, t x ^ ex a x * t x ^ ex b x = φ a b * ∏ e ∈ range 10, t e ^ ex (times a b) e
    exact congrArg _ (prod_congr rfl fun e he => by rw [k4 e (mem_range.1 he), pow_add])

lemma ev_square {f s u K} (hs : rows f s ≤ n) (hu : rows f u ≤ n) (hK : K ≤ M)
    (h : ∀ a < rows f s, ∀ b < rows f u, times a b < K) : ev t K (fun j => square f j s u) = Sq t f s u := by
  simp only [square]
  --> ⊢ (ev t K fun j => step f * step f * ∑ l ∈ range (cnt j), if fa j l < rows f s ∧ fb j l < rows f u then gram f s u (fa j l) (fb j l) else 0) = Sq t f s u
  rw [ev_mul, ev_conv F hs hu hK h]
  --> ⊢ step f * step f * ∑ a ∈ range (rows f s), ∑ b ∈ range (rows f u), gram f s u a b * (mono t a * mono t b) = Sq t f s u
  simp only [Sq, root, mul_mul_mul_comm (step f) _ (step f), ← mul_sum]
  --> ⊢ … = step f * step f * ∑ i ∈ range (rank f), (∑ a ∈ range (rows f s), (↑(entry (start f s + a * rank f + i)) - ↑zero) * mono t a) * ∑ a ∈ range (rows f u), (↑(entry (start f u + a * rank f + i)) - ↑zero) * mono t a
  simp only [sum_mul_sum]
  --> ⊢ … = step f * step f * ∑ x ∈ range (rank f), ∑ i ∈ range (rows f s), ∑ j ∈ range (rows f u), (↑(entry (start f s + i * rank f + x)) - ↑zero) * mono t i * ((↑(entry (start f u + j * rank f + x)) - ↑zero) * mono t j)
  rw [sum_comm (s := range (rank f))]
  --> ⊢ … = step f * step f * ∑ y ∈ range (rows f s), ∑ x ∈ range (rank f), ∑ j ∈ range (rows f u), (↑(entry (start f s + y * rank f + x)) - ↑zero) * mono t y * …
  refine congrArg _ (sum_congr rfl fun a ha => ?_)
  --> a : ℕ;  ha : a ∈ range (rows f s)
  --> ⊢ … = ∑ x ∈ range (rank f), ∑ j ∈ range (rows f u), (↑(entry (start f s + a * rank f + x)) - ↑zero) * mono t a * …
  rw [sum_comm]
  --> ⊢ … = ∑ y ∈ range (rows f u), ∑ x ∈ range (rank f), … * ((↑(entry (start f u + y * rank f + x)) - ↑zero) * mono t y)
  refine sum_congr rfl fun b hb => ?_
  --> b : ℕ;  hb : b ∈ range (rows f u)
  --> ⊢ … = ∑ x ∈ range (rank f), … * ((↑(entry (start f u + b * rank f + x)) - ↑zero) * mono t b)
  rw [gram_eq (mem_range.1 ha) (mem_range.1 hb), sum_mul]
  --> ⊢ ∑ i ∈ range (rank f), (↑(entry (start f s + a * rank f + i)) - ↑zero) * (↑(entry (start f u + b * rank f + i)) - ↑zero) * (mono t a * mono t b) = …
  exact sum_congr rfl fun _ _ => by ring

lemma ev_square_full {f s u} (hf : f < 17) (hs : s < 14) (hu : u < 14) :
    ev t M (fun j => square f j s u) = Sq t f s u := by
  have h1 := F.2.2.2.2.2.2.1.1 f hf s hs
  --> h1 : rows f s ≤ n
  have h2 := F.2.2.2.2.2.2.1.1 f hf u hu
  --> h2 : rows f u ≤ n
  exact ev_square F h1 h2 le_rfl fun a _ b _ => (F.2.2.2.1 a (by omega) b (by omega)).1

lemma ev_base {s u} (hs : s < 14) (h : u ≤ s) : ev t M (fun j => base j s u) = Base t s u := by
  simp only [base, if_pos h, ev_add, ev_sum, Base]
  --> ⊢ ((∑ i ∈ range 2, ev t M fun j => square i j s u) + ∑ i ∈ range 5, ev t M fun j => box2 i j s u) = ∑ f ∈ range 2, Sq t f s u + ∑ f ∈ range 5, (hi (edge (2 + f)) + -1 * t (edge (2 + f))) * ((-lo (edge (2 + f)) + 1 * t (edge (2 + f))) * Sq t (2 + f) s u)
  refine congrArg₂ _ (sum_congr rfl fun f hf => ?_) (sum_congr rfl fun f hf => ?_) <;> rw [mem_range] at hf
  --> f : ℕ;  hf : f < 2  ⊢ (ev t M fun j => square f j s u) = Sq t f s u
  · exact ev_square_full F (by omega) hs (by omega)
  --> f : ℕ;  hf : f < 5  ⊢ (ev t M fun j => box2 f j s u) = …
  obtain ⟨he, hr⟩ := F.2.2.2.2.2.2.1.2 f hf
  --> he : edge (2 + f) < 10;  hr : ∀ s < 14, rows (2 + f) s ≤ n1
  obtain ⟨-, hn, -, hM⟩ := F.2.2.2.2.2.1
  --> hn : n1 ≤ n;  hM : ∀ a < n1, ∀ b < n1, times a b < M2
  have h1 := hr s hs
  --> h1 : rows (2 + f) s ≤ n1
  have h2 := hr u (by omega)
  --> h2 : rows (2 + f) u ≤ n1
  refine (ev_lin F (top + 2) (by omega) he _ _ fun j => box1 f j s u).trans (congrArg _ ?_)
  --> ⊢ (ev t (sz (top + 2)) fun j => box1 f j s u) = (-lo (edge (2 + f)) + 1 * t (edge (2 + f))) * Sq t (2 + f) s u
  refine (ev_lin F (top + 1) (by omega) he _ _ fun j => box0 f j s u).trans (congrArg _ ?_)
  --> ⊢ (ev t (sz (top + 1)) fun j => box0 f j s u) = Sq t (2 + f) s u
  simp only [box0, if_pos h]
  --> ⊢ (ev t (sz (top + 1)) fun j => square (2 + f) j s u) = Sq t (2 + f) s u
  exact ev_square F (by omega) (by omega) (M2_le F) fun a _ b _ => hM a (by omega) b (by omega)

lemma Base_psd (ht : Box t) : PSD (Base t) :=
  (PSD.sum fun _ _ => Sq_psd _).add <| PSD.sum fun f hf =>
    have h := ht _ (F.2.2.2.2.2.2.1.2 f (mem_range.1 hf)).1
    PSD.mul (by linarith) (PSD.mul (by linarith) (Sq_psd _))

lemma ev_mv {g} (hg : g < 4) (c : ℕ → ℝ) : ev t M (fun j => c (mv g j)) = ev (fun e => t (sym g e)) M c := by
  obtain ⟨h1, h2, h3⟩ := F.2.2.2.2.2.2.2.1 g hg
  --> h1 : ∀ s < 14, sym g s < 14 ∧ sym g (sym g s) = s
  --> h2 : ∀ e < 10, sym g e < 10 ∧ lo (sym g e) = lo e ∧ hi (sym g e) = hi e
  --> h3 : ∀ j < M, mv g j < M ∧ mv g (mv g j) = j ∧ ∀ e < 10, ex (mv g j) (sym g e) = ex j e
  refine sum_invol (mv g) (fun j hj => ⟨(h3 j hj).1, (h3 j hj).2.1⟩) fun j hj => congrArg _ ?_
  --> j : ℕ;  hj : j < M  ⊢ mono t j = mono (fun e => t (sym g e)) (mv g j)
  refine prod_invol (sym g) (fun e he => ⟨(h2 e he).1, (h1 e (by omega)).2⟩) fun e he => ?_
  --> e : ℕ;  he : e < 10  ⊢ t e ^ ex j e = (fun e => t (sym g e)) (sym g e) ^ ex (mv g j) (sym g e)
  simp only [(h3 j hj).2.2 e he, (h1 e (by omega)).2]

lemma sos_psd (ht : Box t) : PSD fun s u => ev t M fun j => sos j s u := by
  simp only [sos, ev_sum, ev_mul]
  --> ⊢ PSD fun s u => ∑ x ∈ range 4, sign x s * sign x u * ev t M fun j => base (mv x j) (max (sym x s) (sym x u)) (min (sym x s) (sym x u))
  refine PSD.sum fun g hg v => ?_
  --> g : ℕ;  hg : g ∈ range 4;  v : ℕ → ℝ
  --> ⊢ 0 ≤ ∑ s ∈ range 14, ∑ u ∈ range 14, (sign g s * sign g u * ev t M fun j => base (mv g j) (max (sym g s) (sym g u)) (min (sym g s) (sym g u))) * (v s * v u)
  rw [mem_range] at hg
  --> hg : g < 4
  obtain ⟨h1, h2, -⟩ := F.2.2.2.2.2.2.2.1 g hg
  --> h1 : ∀ s < 14, sym g s < 14 ∧ sym g (sym g s) = s
  --> h2 : ∀ e < 10, sym g e < 10 ∧ lo (sym g e) = lo e ∧ hi (sym g e) = hi e
  have hb : Box fun e => t (sym g e) := fun e he => by
    --> e : ℕ;  he : e < 10  ⊢ lo e ≤ (fun e => t (sym g e)) e ∧ (fun e => t (sym g e)) e ≤ hi e
    obtain ⟨k1, k2, k3⟩ := h2 e he
    --> k1 : sym g e < 10;  k2 : lo (sym g e) = lo e;  k3 : hi (sym g e) = hi e
    rw [← k2, ← k3]; /-> ⊢ lo (sym g e) ≤ (fun e => t (sym g e)) e ∧ (fun e => t (sym g e)) e ≤ hi (sym g e) -/ exact ht _ k1
  refine (Base_psd F hb fun s => sign g (sym g s) * v (sym g s)).trans_eq (Eq.symm ?_)
  --> ⊢ … = ∑ s ∈ range 14, ∑ u ∈ range 14, Base (fun e => t (sym g e)) s u * (sign g (sym g s) * v (sym g s) * (sign g (sym g u) * v (sym g u)))
  refine sum_invol _ h1 fun s hs => sum_invol _ h1 fun u hu => ?_
  --> s : ℕ;  hs : s < 14;  u : ℕ;  hu : u < 14
  --> ⊢ … = Base (fun e => t (sym g e)) (sym g s) (sym g u) * (sign g (sym g (sym g s)) * v (sym g (sym g s)) * (sign g (sym g (sym g u)) * v (sym g (sym g u))))
  simp only [(h1 s hs).2, (h1 u hu).2]
  --> ⊢ … = … * (sign g s * v s * (sign g u * v u))
  rw [ev_mv F hg fun j => base j _ _, ev_base F (max_lt (h1 s hs).1 (h1 u hu).1) min_le_max]
  --> ⊢ sign g s * sign g u * Base (fun e => t (sym g e)) (max (sym g s) (sym g u)) (min (sym g s) (sym g u)) * (v s * v u) = …
  rcases le_total (sym g s) (sym g u) with h | h
  --> h : sym g s ≤ sym g u
  · simp only [max_eq_right h, min_eq_left h, Base, Sq_comm _ (sym g u) (sym g s)]; ring
  --> h : sym g u ≤ sym g s
  · rw [max_eq_left h, min_eq_right h]; /-> ⊢ sign g s * sign g u * … * (v s * v u) = Base (fun e => t (sym g e)) (sym g s) (sym g u) * (sign g s * v s * (sign g u * v u)) -/ ring

lemma zsos_nonneg (e) : 0 ≤ ev t M (zsos e) := by
  unfold zsos
  --> ⊢ 0 ≤ ev t M fun j => ∑ f ∈ range 10, ∑ g ∈ range 4, if sym g e = edge (7 + f) then zbase f (mv g j) else 0
  simp only [ev_sum, ev_ite]
  --> ⊢ 0 ≤ ∑ x ∈ range 10, ∑ x_1 ∈ range 4, if sym x_1 e = edge (7 + x) then ev t M fun j => zbase x (mv x_1 j) else 0
  refine sum_nonneg fun f hf => sum_nonneg fun g hg => ite_nonneg ?_ le_rfl
  --> f : ℕ;  hf : f ∈ range 10;  g : ℕ;  hg : g ∈ range 4  ⊢ 0 ≤ ev t M fun j => zbase f (mv g j)
  rw [mem_range] at hf hg
  --> hf : f < 10;  hg : g < 4
  rw [ev_mv F hg]; unfold zbase
  --> ⊢ 0 ≤ ev (fun e => t (sym g e)) M fun j => square (7 + f) j 0 0
  rw [ev_square_full F (by omega) (by omega) (by omega)]
  --> ⊢ 0 ≤ Sq (fun e => t (sym g e)) (7 + f) 0 0
  exact sum_nonneg fun _ _ => mul_self_nonneg _

/-- What the squares leave is positive. -/
lemma dominant (ht : Box t) {c} (hc : c < 15) : 1e-22 ≤ ev t M (left c) - evabs t (slack c) := by
  have conv (t) := ev_conv (t := t) F le_rfl le_rfl le_rfl fun a ha b hb => (F.2.2.2.1 a ha b hb).1
  --> conv : ∀ (t : ℕ → ℝ) (φ : ℕ → ℕ → ℝ), (ev t M fun j => ∑ l ∈ range (cnt j), if fa j l < n ∧ fb j l < n then φ (fa j l) (fb j l) else 0) = ∑ a ∈ range n, ∑ b ∈ range n, φ a b * (mono t a * mono t b)
  obtain ⟨hbox, -, -, -, -, ⟨hn, -, hex, -⟩, -, -, -, -, hneed, hload, -⟩ := F
  --> hbox : ∀ e < 10, 0 < aa e ∧ -1 ≤ lo e ∧ lo e < hi e ∧ hi e ≤ 1;  hn : 0 < n
  --> hex : ∀ e < 10, ex 0 e = 0
  --> hneed : ∀ j < M, ∀ c < 15, need c j ≤ ∑ l ∈ range (cnt j), if fa j l < n ∧ fb j l < n then |share c (fa j l) (fb j l)| else 0
  --> hload : ∀ a < n, ∀ c < 15, parent c a < n ∧ (∀ e < 10, ex (parent c a) e ≤ ex a e) ∧ 0 ≤ passed c a ∧ ((if a = 0 then 1e-22 else 0) + load c a + ∑ b ∈ range n, if parent c b = a then passed c b else 0) ≤ own c a + passed c a
  have h1 : evabs t (need c) ≤ ∑ a ∈ range n, ∑ b ∈ range n, |share c a b| * (|mono t a| * |mono t b|) := by
    simp only [← mono_abs]
    --> ⊢ evabs t (need c) ≤ ∑ x ∈ range n, ∑ x_1 ∈ range n, |share c x x_1| * (mono (fun e => |t e|) x * mono (fun e => |t e|) x_1)
    rw [← conv]
    --> ⊢ evabs t (need c) ≤ ev (fun e => |t e|) M fun j => ∑ l ∈ range (cnt j), if fa j l < n ∧ fb j l < n then |share c (fa j l) (fb j l)| else 0
    exact sum_le_sum fun j hj => mul_le_mul_of_nonneg_right (hneed j (mem_range.1 hj) c hc) (by
      --> j : ℕ;  hj : j ∈ range M  ⊢ 0 ≤ mono (fun e => |t e|) j
      rw [mono_abs]; /-> ⊢ 0 ≤ |mono t j| -/ exact abs_nonneg _)
  have h2 : ∑ a ∈ range n, ∑ b ∈ range n, |share c a b| * (|mono t a| * |mono t b|) ≤
      ∑ a ∈ range n, load c a * mono t a ^ 2 := by
    simp only [load, sum_div, sum_mul, add_div, add_mul, sum_add_distrib]
    --> ⊢ … ≤ ∑ x ∈ range n, ∑ i ∈ range n, |share c x i| / 2 * mono t x ^ 2 + ∑ x ∈ range n, ∑ i ∈ range n, |share c i x| / 2 * mono t x ^ 2
    rw [sum_comm (f := fun a b => |share c b a| / 2 * mono t a ^ 2)]
    --> ⊢ … ≤ … + ∑ y ∈ range n, ∑ x ∈ range n, |share c y x| / 2 * mono t x ^ 2
    simp only [← sum_add_distrib, ← sq_abs (mono t _)]
    --> ⊢ … ≤ ∑ x ∈ range n, ∑ x_1 ∈ range n, (|share c x x_1| / 2 * |mono t x| ^ 2 + |share c x x_1| / 2 * |mono t x_1| ^ 2)
    exact sum_le_sum fun a _ => sum_le_sum fun b _ => by
      --> a : ℕ;  x✝¹ : a ∈ range n;  b : ℕ;  x✝ : b ∈ range n
      --> ⊢ … ≤ |share c a b| / 2 * |mono t a| ^ 2 + |share c a b| / 2 * |mono t b| ^ 2
      linarith [mul_nonneg (abs_nonneg (share c a b)) (sq_nonneg (|mono t a| - |mono t b|))]
  have h3 : ∑ a ∈ range n, own c a * mono t a ^ 2 ≤ ev t M (left c) - evabs t (slack c) + evabs t (need c) := by
    have k := conv t fun a b => if a = b then own c a else 0
    --> k : (ev t M fun j => ∑ l ∈ range (cnt j), if fa j l < n ∧ fb j l < n then if fa j l = fb j l then own c (fa j l) else 0 else 0) = ∑ a ∈ range n, ∑ b ∈ range n, (if a = b then own c a else 0) * (mono t a * mono t b)
    rw [sum_congr rfl (g := fun a => own c a * mono t a ^ 2) fun a ha => by
      --> a : ℕ;  ha : a ∈ range n
      --> ⊢ ∑ b ∈ range n, (if a = b then own c a else 0) * (mono t a * mono t b) = own c a * mono t a ^ 2
      simp only [ite_mul, zero_mul, sum_ite_eq, if_pos ha, sq]] at k
    --> k : … = ∑ a ∈ range n, own c a * mono t a ^ 2
    have k2 := (abs_le.1 (abs_ev (t := t) fun j => left c j - ∑ l ∈ range (cnt j),
      if fa j l < n ∧ fb j l < n then if fa j l = fb j l then own c (fa j l) else 0 else 0)).1
    --> k2 : (-evabs t fun j => |left c j - ∑ l ∈ range (cnt j), if fa j l < n ∧ fb j l < n then if fa j l = fb j l then own c (fa j l) else 0 else 0|) ≤ ev t M fun j => left c j - ∑ l ∈ range (cnt j), if fa j l < n ∧ fb j l < n then if fa j l = fb j l then own c (fa j l) else 0 else 0
    rw [ev_sub, k] at k2
    --> k2 : … ≤ ev t M (left c) - ∑ a ∈ range n, own c a * mono t a ^ 2
    unfold need
    --> ⊢ … ≤ ev t M (left c) - evabs t (slack c) + evabs t fun j => slack c j + |left c j - ∑ l ∈ range (cnt j), if fa j l < n ∧ fb j l < n then if fa j l = fb j l then own c (fa j l) else 0 else 0|
    simp only [evabs, ev_add] at k2 ⊢
    --> k2 : (-ev (fun e => |t e|) M …) ≤ …
    --> ⊢ … ≤ ev t M (left c) - ev (fun e => |t e|) M (slack c) + (ev (fun e => |t e|) M (slack c) + ev (fun e => |t e|) M fun j => …)
    linarith
  have h4 : ∑ a ∈ range n, (∑ b ∈ range n, if parent c b = a then passed c b else 0) * mono t a ^ 2 ≥
      ∑ a ∈ range n, passed c a * mono t a ^ 2 := by
    simp only [sum_mul]
    --> ⊢ ∑ x ∈ range n, ∑ i ∈ range n, (if parent c i = x then passed c i else 0) * mono t x ^ 2 ≥ …
    rw [sum_comm]
    --> ⊢ ∑ y ∈ range n, ∑ x ∈ range n, (if parent c y = x then passed c y else 0) * mono t x ^ 2 ≥ …
    refine sum_le_sum fun b hb => ?_
    --> b : ℕ;  hb : b ∈ range n
    --> ⊢ passed c b * mono t b ^ 2 ≤ ∑ x ∈ range n, (if parent c b = x then passed c b else 0) * mono t x ^ 2
    obtain ⟨k1, k2, k3, -⟩ := hload b (mem_range.1 hb) c hc
    --> k1 : parent c b < n;  k2 : ∀ e < 10, ex (parent c b) e ≤ ex b e;  k3 : 0 ≤ passed c b
    simp only [ite_mul, zero_mul, sum_ite_eq, if_pos (mem_range.2 k1)]
    --> ⊢ passed c b * mono t b ^ 2 ≤ passed c b * mono t (parent c b) ^ 2
    refine mul_le_mul_of_nonneg_left (sq_le_sq.2 ?_) k3
    --> ⊢ |mono t b| ≤ |mono t (parent c b)|
    rw [← mono_abs, ← mono_abs]
    --> ⊢ mono (fun e => |t e|) b ≤ mono (fun e => |t e|) (parent c b)
    refine prod_le_prod (fun _ _ => by positivity) fun e he => ?_
    --> e : ℕ;  he : e ∈ range 10  ⊢ (fun e => |t e|) e ^ ex b e ≤ (fun e => |t e|) e ^ ex (parent c b) e
    rw [mem_range] at he
    --> he : e < 10
    exact pow_le_pow_of_le_one (abs_nonneg _)
      (abs_le.2 ⟨(hbox e he).2.1.trans (ht e he).1, (ht e he).2.trans (hbox e he).2.2.2⟩) (k2 e he)
  have h5 := sum_le_sum fun a ha =>
    mul_le_mul_of_nonneg_right (hload a (mem_range.1 ha) c hc).2.2.2 (sq_nonneg (mono t a))
  --> h5 : ∑ i ∈ range n, ((if i = 0 then 1e-22 else 0) + load c i + ∑ b ∈ range n, if parent c b = i then passed c b else 0) * mono t i ^ 2 ≤ ∑ i ∈ range n, (own c i + passed c i) * mono t i ^ 2
  have h6 : mono t 0 = 1 := prod_eq_one fun e he => by rw [hex e (mem_range.1 he), pow_zero]
  simp only [add_mul, sum_add_distrib, ite_mul, zero_mul, sum_ite_eq', if_pos (mem_range.2 hn), h6] at h5
  --> h5 : 1e-22 * 1 ^ 2 + ∑ x ∈ range n, load c x * mono t x ^ 2 + ∑ x ∈ range n, (∑ b ∈ range n, if parent c b = x then passed c b else 0) * mono t x ^ 2 ≤ ∑ x ∈ range n, own c x * mono t x ^ 2 + ∑ x ∈ range n, passed c x * mono t x ^ 2
  linarith

lemma ev_w2 {e} (he : e < 10) : ev t M1 (w2 e) = Wd t e := by
  have h2 : ev t M1 (w2 e) = _ * ev t M2 (w1 e) := ev_lin F (top + 1) (by omega) he _ _ (w1 e)
  --> h2 : ev t M1 (w2 e) = (-lo e + 1 * t e) * ev t M2 (w1 e)
  have h1 : ev t M2 (w1 e) = _ * ev t M3 (w0 e) := ev_lin F top (by omega) he _ _ (w0 e)
  --> h1 : ev t M2 (w1 e) = (-lo e + 1 * t e) * ev t M3 (w0 e)
  have h0 : ev t M3 (w0 e) = _ * dev t e M2 w := ev_diff F top (by omega) he (slope e) w
  --> h0 : ev t M3 (w0 e) = slope e * dev t e M2 w
  rw [h2, h1, h0, Wd, radial]; /-> ⊢ (-lo e + 1 * t e) * ((-lo e + 1 * t e) * (slope e * dev t e M2 w)) = dev t e M2 w * (slope e * (t e - lo e) ^ 2) -/ ring

lemma ev_G2 (i e) {f} (he : f < 10) : ev t M (G2 i e f) = Gd t i e f := by
  have h2 : ev t M (G2 i e f) = _ * ev t M1 (G1 i e f) := ev_lin F (top + 2) (by omega) he _ _ (G1 i e f)
  --> h2 : ev t M (G2 i e f) = (-lo f + 1 * t f) * ev t M1 (G1 i e f)
  have h1 : ev t M1 (G1 i e f) = _ * ev t M2 (G0 i e f) := ev_lin F (top + 1) (by omega) he _ _ (G0 i e f)
  --> h1 : ev t M1 (G1 i e f) = (-lo f + 1 * t f) * ev t M2 (G0 i e f)
  have h0 : ev t M2 (G0 i e f) = _ * dev t f M1 (fun j => G j i e) :=
    ev_diff F (top + 1) (by omega) he (slope f) fun j => G j i e
  --> h0 : ev t M2 (G0 i e f) = slope f * dev t f M1 fun j => G j i e
  rw [h2, h1, h0, Gd, radial]; /-> ⊢ (-lo f + 1 * t f) * ((-lo f + 1 * t f) * (slope f * dev t f M1 fun j => G j i e)) = (dev t f M1 fun j => G j i e) * (slope f * (t f - lo f) ^ 2) -/ ring

lemma ev_T4 (e h) : ev t M (T4 e h) = ∑ k ∈ range 10, ∑ p ∈ range 3,
    if tri k p = e then ev t (sz tdeg) (T0 k h) * side t k p else 0 := by
  have hd := F.2.2.2.2.2.2.2.2.2.1
  --> hd : tdeg ≤ top
  unfold T4
  --> ⊢ (ev t M fun j => if j < sz (tdeg + 3) then ∑ k ∈ range 10, ∑ p ∈ range 3, if tri k p = e then (if p < 2 then aa e else -aa e) * T3 k p h j else 0 else 0) = …
  rw [M, ev_cut (sz_le F (by omega) le_rfl)]
  --> ⊢ (ev t (sz (tdeg + 3)) fun j => …) = …
  simp only [ev_sum, ev_ite, ev_mul]
  --> ⊢ (∑ x ∈ range 10, ∑ x_1 ∈ range 3, if tri x x_1 = e then (if x_1 < 2 then aa e else -aa e) * ev t (sz (tdeg + 3)) (T3 x x_1 h) else 0) = …
  refine sum_congr rfl fun k hk => sum_congr rfl fun p hp => ite_congr rfl ?_ fun _ => rfl
  --> k : ℕ;  hk : k ∈ range 10;  p : ℕ;  hp : p ∈ range 3
  --> ⊢ tri k p = e → (if p < 2 then aa e else -aa e) * ev t (sz (tdeg + 3)) (T3 k p h) = …
  rintro rfl
  --> ⊢ (if p < 2 then aa (tri k p) else -aa (tri k p)) * ev t (sz (tdeg + 3)) (T3 k p h) = …
  have he := (F.2.1 k (mem_range.1 hk)).1
  --> he : ∀ p < 3, tri k p < 10
  have h3 : ev t (sz (tdeg + 3)) (T3 k p h) = _ :=
    ev_lin F (tdeg + 2) (by omega) (he ((p + 2) % 3) (by omega)) _ _ (T2 k p h)
  --> h3 : ev t (sz (tdeg + 3)) (T3 k p h) = (-lo (tri k ((p + 2) % 3)) + 1 * t (tri k ((p + 2) % 3))) * ev t (sz (tdeg + 2)) (T2 k p h)
  have h2 : ev t (sz (tdeg + 2)) (T2 k p h) = _ :=
    ev_lin F (tdeg + 1) (by omega) (he ((p + 1) % 3) (by omega)) _ _ (T1 k p h)
  --> h2 : ev t (sz (tdeg + 2)) (T2 k p h) = (-lo (tri k ((p + 1) % 3)) + 1 * t (tri k ((p + 1) % 3))) * ev t (sz (tdeg + 1)) (T1 k p h)
  have h1 : ev t (sz (tdeg + 1)) (T1 k p h) = _ := ev_lin F tdeg (by omega) (he p (mem_range.1 hp)) _ _ (T0 k h)
  --> h1 : ev t (sz (tdeg + 1)) (T1 k p h) = (hi (tri k p) + -1 * t (tri k p)) * ev t (sz tdeg) (T0 k h)
  rw [h3, h2, h1, side]; /-> ⊢ … * ((-lo (tri k ((p + 2) % 3)) + 1 * t (tri k ((p + 2) % 3))) * ((-lo (tri k ((p + 1) % 3)) + 1 * t (tri k ((p + 1) % 3))) * ((hi (tri k p) + -1 * t (tri k p)) * ev t (sz tdeg) (T0 k h)))) = ev t (sz tdeg) (T0 k h) * ((if p < 2 then aa (tri k p) else -aa (tri k p)) * ((hi (tri k p) - t (tri k p)) * (t (tri k ((p + 1) % 3)) - lo (tri k ((p + 1) % 3))) * (t (tri k ((p + 2) % 3)) - lo (tri k ((p + 2) % 3))))) -/ ring

lemma ev_mixed {i e} (hi : i < 4) (he : e < 10) :
    ev t M (fun j => sos j (10 + i) e) = Gv t i e + (inc (i + 1) e - inc 0 e / mass) / 4 * Wd t e := by
  simp only [Gv, G, ev_sub, ev_mul, ev_w2 F he, sub_add_cancel]
  --> ⊢ (ev t M fun j => sos j (10 + i) e) = ev t M1 fun j => sos j (10 + i) e
  refine (sum_subset (range_subset_range.2 (M1_le F)) fun j h1 h2 => ?_).symm
  --> j : ℕ;  h1 : j ∈ range M;  h2 : j ∉ range M1  ⊢ (fun j => sos j (10 + i) e) j * mono t j = 0
  rw [mem_range] at h1 h2
  --> h1 : j < M;  h2 : ¬j < M1
  have := F.2.2.2.2.2.2.2.2.1 (j - M1) (by omega) i hi e he
  --> this : sos (M1 + (j - M1)) (10 + i) e = 0
  rw [show M1 + (j - M1) = j by omega] at this
  --> this : sos j (10 + i) e = 0
  simp [this]

/-- The certificate, for the Gram matrix `g` of the ten vectors `ψ n` and four gradients, with `ρ = ψ²`. -/
theorem certificate (ht : Box t) (z : ℕ → ℝ) (hz : ∀ e < 10, 0 ≤ z e ∧ aa e * (hi e - t e) * z e = t e - lo e)
    (V : Fin 3 → ℕ → ℝ) (g : ℕ → ℕ → ℝ) (hg : ∀ s u, g s u = ∑ k, V k s * V k u) (ρ : ℝ) (hρ : ∀ e < 10, g e e = ρ)
    (htri : ∀ k < 10, ∀ h < 10, ∑ p ∈ range 3, side t k p * g (tri k p) h = 0) :
    1e-22 * g 10 10 ≤
      ρ * (∑ e ∈ range 10, z e * (chg (head e) * chg (tail e) * Wv t + ∑ i ∈ range 4, 2 * inc (i + 1) e * Gv t i e)
        - energy * Wv t)
      + ∑ e ∈ range 10, ∑ f ∈ range 10, (∑ i ∈ range 4, inc (i + 1) f * Gd t i e f) * g e f
      + 2 * ∑ i ∈ range 4, ∑ e ∈ range 10, (Gv t i e + (inc (i + 1) e - inc 0 e / mass) / 4 * Wd t e) * g (10 + i) e
      + ∑ i ∈ range 4, ∑ k ∈ range 4, ((if i = k then 1 else 0) + 1 / mass) / 2 * Wv t * g (10 + i) (10 + k) := by
  have hs (s u) : g s u = g u s := by simp only [hg, mul_comm]
  have hpos (s) : 0 ≤ g s s := hg s s ▸ sum_nonneg fun _ _ => mul_self_nonneg _
  have habs (s u) : |g s u| ≤ (g s s + g u u) / 2 := by
    simp only [hg, ← sum_add_distrib, sum_div]
    --> ⊢ |∑ k, V k s * V k u| ≤ ∑ i, (V i s * V i s + V i u * V i u) / 2
    refine (abs_sum_le_sum_abs _ _).trans (sum_le_sum fun k _ => abs_le.2 ⟨?_, ?_⟩) <;>
      linarith [sq_nonneg (V k s - V k u), sq_nonneg (V k s + V k u)]
  have hρ0 : 0 ≤ ρ := hρ 0 (by omega) ▸ hpos 0
  have hww : ev t M ww = Wv t := ev_cut (M2_le F)
  have h1 : 0 ≤ ∑ s ∈ range (10 + 4), ∑ u ∈ range (10 + 4), ev t M (fun j => sos j s u) * g s u := by
    simp only [hg, Fin.sum_univ_three, mul_add, sum_add_distrib]
    --> ⊢ 0 ≤ ∑ x ∈ range (10 + 4), ∑ x_1 ∈ range (10 + 4), (ev t M fun j => sos j x x_1) * (V 0 x * V 0 x_1) + ∑ x ∈ range (10 + 4), ∑ x_1 ∈ range (10 + 4), (ev t M fun j => sos j x x_1) * (V 1 x * V 1 x_1) + ∑ x ∈ range (10 + 4), ∑ x_1 ∈ range (10 + 4), (ev t M fun j => sos j x x_1) * (V 2 x * V 2 x_1)
    exact add_nonneg (add_nonneg (sos_psd F ht _) (sos_psd F ht _)) (sos_psd F ht _)
  simp only [sum_range_add, sum_add_distrib] at h1
  --> h1 : 0 ≤ ∑ x ∈ range 10, ∑ u ∈ range 10, (ev t M fun j => sos j x u) * g x u + ∑ x ∈ range 4, ∑ u ∈ range 10, (ev t M fun j => sos j (10 + x) u) * g (10 + x) u + (∑ x ∈ range 10, ∑ x_1 ∈ range 4, (ev t M fun j => sos j x (10 + x_1)) * g x (10 + x_1) + ∑ x ∈ range 4, ∑ x_1 ∈ range 4, (ev t M fun j => sos j (10 + x) (10 + x_1)) * g (10 + x) (10 + x_1))
  have h2 : ∑ e ∈ range 10, ∑ i ∈ range 4, ev t M (fun j => sos j e (10 + i)) * g e (10 + i) =
      ∑ i ∈ range 4, ∑ e ∈ range 10, ev t M (fun j => sos j (10 + i) e) * g (10 + i) e := by
    rw [sum_comm]
    --> ⊢ ∑ y ∈ range 4, ∑ x ∈ range 10, (ev t M fun j => sos j x (10 + y)) * g x (10 + y) = …
    refine sum_congr rfl fun i _ => sum_congr rfl fun e _ => ?_
    --> i : ℕ;  x✝¹ : i ∈ range 4;  e : ℕ;  x✝ : e ∈ range 10
    --> ⊢ (ev t M fun j => sos j e (10 + i)) * g e (10 + i) = (ev t M fun j => sos j (10 + i) e) * g (10 + i) e
    simp only [hs e, sos, max_comm (sym _ e), min_comm (sym _ e), mul_comm (sign _ e)]
  have h3 : ∑ i ∈ range 4, ∑ e ∈ range 10, ev t M (fun j => sos j (10 + i) e) * g (10 + i) e = _ :=
    sum_congr rfl fun i hi => sum_congr rfl fun e he => by rw [ev_mixed F (mem_range.1 hi) (mem_range.1 he)]
  --> h3 : ∑ i ∈ range 4, ∑ e ∈ range 10, (ev t M fun j => sos j (10 + i) e) * g (10 + i) e = ∑ i ∈ range 4, ∑ e ∈ range 10, (Gv t i e + (inc (i + 1) e - inc 0 e / mass) / 4 * Wd t e) * g (10 + i) e
  have h4 : ∑ e ∈ range 10, ∑ h ∈ range 10, ev t M (T4 e h) * g e h = 0 := by
    rw [sum_comm]
    --> ⊢ ∑ y ∈ range 10, ∑ x ∈ range 10, ev t M (T4 x y) * g x y = 0
    refine sum_eq_zero fun h hh => ?_
    --> h : ℕ;  hh : h ∈ range 10  ⊢ ∑ x ∈ range 10, ev t M (T4 x h) * g x h = 0
    simp only [ev_T4 F, sum_mul]
    --> ⊢ ∑ x ∈ range 10, ∑ x_1 ∈ range 10, ∑ i ∈ range 3, (if tri x_1 i = x then ev t (sz tdeg) (T0 x_1 h) * side t x_1 i else 0) * g x h = 0
    rw [sum_comm]
    --> ⊢ ∑ y ∈ range 10, ∑ x ∈ range 10, ∑ i ∈ range 3, (if tri y i = x then ev t (sz tdeg) (T0 y h) * side t y i else 0) * g x h = 0
    refine sum_eq_zero fun k hk => ?_
    --> k : ℕ;  hk : k ∈ range 10
    --> ⊢ ∑ x ∈ range 10, ∑ i ∈ range 3, (if tri k i = x then ev t (sz tdeg) (T0 k h) * side t k i else 0) * g x h = 0
    rw [mem_range] at hk hh
    --> hh : h < 10;  hk : k < 10
    refine Eq.trans ?_ (mul_eq_zero_of_right (ev t (sz tdeg) (T0 k h)) (htri k hk h hh))
    --> ⊢ … = ev t (sz tdeg) (T0 k h) * ∑ p ∈ range 3, side t k p * g (tri k p) h
    rw [sum_comm, mul_sum]
    --> ⊢ ∑ y ∈ range 3, ∑ x ∈ range 10, (if tri k y = x then ev t (sz tdeg) (T0 k h) * side t k y else 0) * g x h = ∑ i ∈ range 3, ev t (sz tdeg) (T0 k h) * (side t k i * g (tri k i) h)
    refine sum_congr rfl fun p hp => ?_
    --> p : ℕ;  hp : p ∈ range 3
    --> ⊢ ∑ x ∈ range 10, (if tri k p = x then ev t (sz tdeg) (T0 k h) * side t k p else 0) * g x h = ev t (sz tdeg) (T0 k h) * (side t k p * g (tri k p) h)
    simp only [ite_mul, zero_mul, sum_ite_eq, if_pos (mem_range.2 ((F.2.1 k hk).1 p (mem_range.1 hp))), mul_assoc]
  have h5 : 1e-22 * g 10 10 ≤ ∑ i ∈ range 4, ∑ k ∈ range 4, ev t M (fun j => dd j i k) * g (10 + i) (10 + k) := by
    refine le_trans ?_ (gersh 4 dd (fun i k => g (10 + i) (10 + k)) (fun _ _ => hs _ _) fun _ _ => habs _ _)
    --> ⊢ 1e-22 * g 10 10 ≤ ∑ e ∈ range 4, ((ev t M fun j => dd j e e) - evabs t fun j => ∑ f ∈ range 4, if e = f then 0 else |dd j e f + dd j f e| / 2) * g (10 + e) (10 + e)
    refine (single_le_sum (f := fun i => 1e-22 * g (10 + i) (10 + i)) (fun i _ => mul_nonneg (by norm_num) (hpos _))
      (mem_range.2 (by omega : 0 < 4))).trans (sum_le_sum fun i hi => mul_le_mul_of_nonneg_right ?_ (hpos _))
    --> i : ℕ;  hi : i ∈ range 4
    --> ⊢ 1e-22 ≤ (ev t M fun j => dd j i i) - evabs t fun j => ∑ f ∈ range 4, if i = f then 0 else |dd j i f + dd j f i| / 2
    rw [mem_range] at hi
    --> hi : i < 4
    have := dominant F ht (c := 10 + i) (by omega)
    --> this : 1e-22 ≤ ev t M (left (10 + i)) - evabs t (slack (10 + i))
    unfold left slack at this
    simpa only [if_neg (by omega : ¬10 + i < 10), if_pos (by omega : 10 + i < 14), Nat.add_sub_cancel_left] using this
  have h6 : ρ * (energy * Wv t - ∑ e ∈ range 10, ev t M (Z2 e)) ≤
      ∑ e ∈ range 10, ∑ f ∈ range 10, ev t M (fun j => nn j e f) * g e f := by
    refine le_trans ?_ (gersh 10 nn g hs habs)
    --> ⊢ … ≤ ∑ e ∈ range 10, ((ev t M fun j => nn j e e) - evabs t fun j => ∑ f ∈ range 10, if e = f then 0 else |nn j e f + nn j f e| / 2) * g e e
    rw [sum_congr rfl (f := fun e => _ * g e e) fun e he => by rw [hρ e (mem_range.1 he)], ← sum_mul, mul_comm]
    --> ⊢ … * ρ ≤ (∑ i ∈ range 10, ((ev t M fun j => nn j i i) - evabs t fun j => ∑ f ∈ range 10, if i = f then 0 else |nn j i f + nn j f i| / 2)) * ρ
    refine mul_le_mul_of_nonneg_right ?_ hρ0
    --> ⊢ energy * Wv t - ∑ e ∈ range 10, ev t M (Z2 e) ≤ ∑ i ∈ range 10, …
    have := dominant F ht (c := 14) (by omega)
    --> this : 1e-22 ≤ ev t M (left 14) - evabs t (slack 14)
    unfold left slack at this
    --> this : 1e-22 ≤ (ev t M fun j => if 14 < 10 then zz 14 j - aa 14 * Z1 14 j else if 14 < 14 then dd j (14 - 10) (14 - 10) else ∑ e ∈ range 10, (nn j e e + Z2 e j) - energy * ww j) - evabs t fun j => if 14 < 10 then 0 else if 14 < 14 then ∑ k ∈ range 4, if 14 - 10 = k then 0 else |dd j (14 - 10) k + dd j k (14 - 10)| / 2 else ∑ e ∈ range 10, ∑ f ∈ range 10, if e = f then 0 else |nn j e f + nn j f e| / 2
    simp only [if_neg (by omega : ¬14 < 10), if_neg (by omega : ¬14 < 14)] at this
    --> this : 1e-22 ≤ (ev t M fun j => …) - evabs t fun j => …
    simp only [evabs, ev_sub, ev_sum, ev_add, ev_mul, hww, sum_add_distrib, sum_sub_distrib] at this ⊢
    --> this : 1e-22 ≤ (∑ i ∈ range 10, ev t M fun j => nn j i i) + ∑ i ∈ range 10, ev t M (Z2 i) - energy * Wv t - ∑ x ∈ range 10, ∑ i ∈ range 10, ev (fun e => |t e|) M fun j => if x = i then 0 else |nn j x i + nn j i x| / 2
    --> ⊢ … ≤ (∑ x ∈ range 10, ev t M fun j => nn j x x) - ∑ x ∈ range 10, ∑ i ∈ range 10, ev (fun e => |t e|) M fun j => if x = i then 0 else |nn j x i + nn j i x| / 2
    linarith
  have h7 : ∑ e ∈ range 10, ev t M (Z2 e) ≤
      ∑ e ∈ range 10, z e * (chg (head e) * chg (tail e) * Wv t + ∑ i ∈ range 4, 2 * inc (i + 1) e * Gv t i e) := by
    refine sum_le_sum fun e he => ?_
    --> e : ℕ;  he : e ∈ range 10
    --> ⊢ ev t M (Z2 e) ≤ z e * (chg (head e) * chg (tail e) * Wv t + ∑ i ∈ range 4, 2 * inc (i + 1) e * Gv t i e)
    rw [mem_range] at he
    --> he : e < 10
    have k1 : ev t M (Z1 e) = _ := ev_lin F (top + 2) (by omega) he _ _ (Z0 e)
    --> k1 : ev t M (Z1 e) = (hi e + -1 * t e) * ev t (sz (top + 2)) (Z0 e)
    have k2 : ev t M (Z2 e) = _ := ev_lin F (top + 2) (by omega) he _ _ (Z0 e)
    --> k2 : ev t M (Z2 e) = (-lo e + 1 * t e) * ev t (sz (top + 2)) (Z0 e)
    have k0 : evabs t (fun _ => 0) = 0 := by simp [evabs, ev]
    --> k0 : (evabs t fun x => 0) = 0
    have := dominant F ht (c := e) (by omega)
    --> this : 1e-22 ≤ ev t M (left e) - evabs t (slack e)
    unfold left slack at this
    --> this : 1e-22 ≤ (ev t M fun j => if e < 10 then zz e j - aa e * Z1 e j else if e < 14 then dd j (e - 10) (e - 10) else ∑ e ∈ range 10, (nn j e e + Z2 e j) - energy * ww j) - evabs t fun j => if e < 10 then 0 else if e < 14 then ∑ k ∈ range 4, if e - 10 = k then 0 else |dd j (e - 10) k + dd j k (e - 10)| / 2 else ∑ e ∈ range 10, ∑ f ∈ range 10, if e = f then 0 else |nn j e f + nn j f e| / 2
    simp only [if_pos he, k0, zz, ev_sub, ev_add, ev_mul, hww, ev_cut (M1_le F), ev_sum, k1] at this
    --> this : 1e-22 ≤ (chg (head e) * chg (tail e) * Wv t + ∑ x ∈ range 4, 2 * inc (x + 1) e * ev t M1 fun j => G j x e) - ev t M (zsos e) - aa e * ((hi e + -1 * t e) * ev t (sz (top + 2)) (Z0 e)) - 0
    rw [k2, show -lo e + 1 * t e = aa e * (hi e - t e) * z e by linarith [(hz e he).2]]
    --> ⊢ aa e * (hi e - t e) * z e * ev t (sz (top + 2)) (Z0 e) ≤ …
    unfold Gv
    --> ⊢ … ≤ z e * (chg (head e) * chg (tail e) * Wv t + ∑ i ∈ range 4, 2 * inc (i + 1) e * ev t M1 fun j => G j i e)
    linarith [mul_le_mul_of_nonneg_left this (hz e he).1, mul_nonneg (hz e he).1 (zsos_nonneg (t := t) F e), (hz e he).1]
  simp only [dd, nn, ev_sub, ev_mul, ev_sum, hww, sub_mul, sum_sub_distrib] at h5 h6
  --> h5 : 1e-22 * g 10 10 ≤ ∑ x ∈ range 4, ∑ x_1 ∈ range 4, ((if x = x_1 then 1 else 0) + 1 / mass) / 2 * Wv t * g (10 + x) (10 + x_1) - ∑ x ∈ range 4, ∑ x_1 ∈ range 4, (ev t M fun j => sos j (10 + x) (10 + x_1)) * g (10 + x) (10 + x_1)
  --> h6 : … ≤ ∑ x ∈ range 10, ∑ x_1 ∈ range 10, (∑ x_2 ∈ range 4, inc (x_2 + 1) x_1 * ev t M (G2 x_2 x x_1)) * g x x_1 - ∑ x ∈ range 10, ∑ x_1 ∈ range 10, ev t M (T4 x x_1) * g x x_1 - ∑ x ∈ range 10, ∑ x_1 ∈ range 10, (ev t M fun j => sos j x x_1) * g x x_1
  have h8 : ∑ e ∈ range 10, ∑ f ∈ range 10, (∑ i ∈ range 4, inc (i + 1) f * ev t M (G2 i e f)) * g e f =
      ∑ e ∈ range 10, ∑ f ∈ range 10, (∑ i ∈ range 4, inc (i + 1) f * Gd t i e f) * g e f :=
    sum_congr rfl fun e _ => sum_congr rfl fun f hf => by simp only [ev_G2 F _ _ (mem_range.1 hf)]
  linarith [mul_le_mul_of_nonneg_left h7 hρ0]

end
end Numerics

/-! ## Integration by parts, for bounded fields that are singular where particles meet -/
namespace Numerics
open Finset
noncomputable section

abbrev Conf := Fin 5 → Space
def Apart (x : Conf) : Prop := ∀ a b, a ≠ b → x a - x b ≠ 0

instance : (volume : Measure Conf).IsAddHaarMeasure := Measure.pi.isAddHaarMeasure _

lemma ae_coord (k : Fin 3) : ∀ᵐ x : Conf, ∀ a b, a ≠ b → x a k ≠ x b k := by
  simp only [ae_all_iff]
  --> ⊢ ∀ (i i_1 : Fin 5), i ≠ i_1 → ∀ᵐ (a : Conf), (a i).ofLp k ≠ (a i_1).ofLp k
  intro a b h
  --> a b : Fin 5;  h : a ≠ b  ⊢ ∀ᵐ (a_1 : Conf), (a_1 a).ofLp k ≠ (a_1 b).ofLp k
  let L : Conf →ₗ[ℝ] ℝ := ⟨⟨fun x => x a k - x b k, fun x y => by simp; ring⟩, fun c x => by simp; /-> c : ℝ;  x : Conf  ⊢ c * (x a).ofLp k - c * (x b).ofLp k = c * ((x a).ofLp k - (x b).ofLp k) -/ ring⟩
  have : LinearMap.ker L ≠ ⊤ := fun e => by
    --> e : L.ker = ⊤  ⊢ False
    have : Pi.single a (EuclideanSpace.single k 1) ∈ LinearMap.ker L := e ▸ trivial
    simp [L, h.symm] at this
  filter_upwards [measure_eq_zero_iff_ae_notMem.1 (Measure.addHaar_submodule volume _ this)] with x hx
  --> x : Conf;  hx : x ∉ ↑L.ker  ⊢ (x a).ofLp k ≠ (x b).ofLp k
  simpa [L, sub_eq_zero] using hx

lemma ae_apart : ∀ᵐ x : Conf, Apart x :=
  (ae_coord 0).mono fun x h a b k e => h a b k (by rw [sub_eq_zero.1 e])

lemma coulomb_local {a b : Fin 5} (h : a ≠ b) : LocallyIntegrable fun x : Conf => ‖x a - x b‖⁻¹ := by
  have h1 : LocallyIntegrable fun y : Space => ‖y‖⁻¹ :=
    locallyIntegrable_of_norm_le_rpow (C := 1) (α := 1) (by simp) (by simp)
      (ae_of_all _ fun y => by simp [Real.rpow_neg_one]) (by fun_prop)
  have h2 : LocallyIntegrable fun x : Conf => ‖x a‖⁻¹ := fun x => by
    --> x : Conf  ⊢ IntegrableAtFilter (fun x => ‖x a‖⁻¹) (nhds x) volume
    refine ⟨Set.univ.pi fun i => Metric.closedBall (x i) 1,
      set_pi_mem_nhds Set.finite_univ fun i _ => Metric.closedBall_mem_nhds _ one_pos, ?_⟩
    --> ⊢ IntegrableOn (fun x => ‖x a‖⁻¹) (Set.univ.pi fun i => Metric.closedBall (x i) 1) volume
    rw [IntegrableOn, volume_pi, Measure.restrict_pi_pi]
    --> ⊢ Integrable (fun x => ‖x a‖⁻¹) (Measure.pi fun i => volume.restrict (Metric.closedBall (x i) 1))
    have (i : Fin 5) : IsFiniteMeasure (volume.restrict (Metric.closedBall (x i) 1)) :=
      isFiniteMeasure_restrict.2 measure_closedBall_lt_top.ne
    exact integrable_comp_eval (μ := fun i => volume.restrict (Metric.closedBall (x i) 1)) (i := a)
      (h1.integrableOn_isCompact (isCompact_closedBall _ _))
  let L : Conf ≃ₗ[ℝ] Conf :=
    { toFun := fun x i => if i = a then x i - x b else x i
      invFun := fun x i => if i = a then x i + x b else x i
      map_add' := fun x y => by funext i; by_cases k : i = a <;> simp [k]; /-> x y : Conf;  i : Fin 5;  k : i = a  ⊢ x a + y a - (x b + y b) = x a - x b + (y a - y b) -/ abel
      map_smul' := fun c x => by funext i; /-> c : ℝ;  x : Conf;  i : Fin 5  ⊢ (if i = a then (c • x) i - (c • x) b else (c • x) i) = ((RingHom.id ℝ) c • fun i => if i = a then x i - x b else x i) i -/ by_cases k : i = a <;> simp [k, smul_sub]
      left_inv := fun x => by funext i; /-> x : Conf;  i : Fin 5  ⊢ (fun x i => if i = a then x i + x b else x i) ((fun x i => if i = a then x i - x b else x i) x) i = x i -/ by_cases k : i = a <;> simp [k, h.symm]
      right_inv := fun x => by funext i; by_cases k : i = a <;> simp [k, h.symm] }
  have h3 : LocallyIntegrable (fun x : Conf => ‖x a‖⁻¹) (Measure.map L.toLinearMap volume) := by
    rw [Measure.map_linearMap_addHaar_eq_smul_addHaar _ L.isUnit_det'.ne_zero]
    --> ⊢ LocallyIntegrable (fun x => ‖x a‖⁻¹) (ENNReal.ofReal |(LinearMap.det ↑L)⁻¹| • volume)
    intro x
    --> x : Conf
    --> ⊢ IntegrableAtFilter (fun x => ‖x a‖⁻¹) (nhds x) (ENNReal.ofReal |(LinearMap.det ↑L)⁻¹| • volume)
    obtain ⟨s, hs, hi⟩ := h2 x
    --> s : Set Conf;  hs : s ∈ nhds x;  hi : IntegrableOn (fun x => ‖x a‖⁻¹) s volume
    exact ⟨s, hs, by rw [IntegrableOn, Measure.restrict_smul]; /-> ⊢ Integrable (fun x => ‖x a‖⁻¹) (ENNReal.ofReal |(LinearMap.det ↑L)⁻¹| • volume.restrict s) -/ exact hi.smul_measure (by simp)⟩
  have h4 := (locallyIntegrable_map_homeomorph L.toContinuousLinearEquiv.toHomeomorph).1 h3
  --> h4 : LocallyIntegrable ((fun x => ‖x a‖⁻¹) ∘ ⇑L.toContinuousLinearEquiv.toHomeomorph) volume
  have h5 : LocallyIntegrable fun x : Conf => ‖if a = a then x a - x b else x a‖⁻¹ := h4
  simpa only [if_true] using h5

def Bdd (f : Conf → ℝ) : Prop := Measurable f ∧ ∃ C, ∀ x, ‖f x‖ ≤ C
variable {f g f' g' : Conf → ℝ} {v : Conf}

lemma Bdd.const (c : ℝ) : Bdd fun _ => c := ⟨measurable_const, _, fun _ => le_rfl⟩
lemma Bdd.add : Bdd f → Bdd g → Bdd fun x => f x + g x :=
  fun ⟨a, _, b⟩ ⟨c, _, d⟩ => ⟨a.add c, _, fun x => norm_add_le_of_le (b x) (d x)⟩
lemma Bdd.sub : Bdd f → Bdd g → Bdd fun x => f x - g x :=
  fun ⟨a, _, b⟩ ⟨c, _, d⟩ => ⟨a.sub c, _, fun x => norm_sub_le_of_le (b x) (d x)⟩
lemma Bdd.mul : Bdd f → Bdd g → Bdd fun x => f x * g x :=
  fun ⟨a, _, b⟩ ⟨c, _, d⟩ => ⟨a.mul c, _, fun x => norm_mul_le_of_le (b x) (d x)⟩
lemma Bdd.sq (h : Bdd f) : Bdd fun x => f x ^ 2 := by simpa only [pow_two] using h.mul h
lemma Bdd.local_mul : Bdd f → LocallyIntegrable g → LocallyIntegrable fun x => f x * g x :=
  fun ⟨a, _, b⟩ h x => let ⟨s, hs, hi⟩ := h x; ⟨s, hs, hi.bdd_mul a.aestronglyMeasurable (ae_of_all _ b)⟩
lemma Bdd.local (h : Bdd f) : LocallyIntegrable f := by
  simpa using h.local_mul (locallyIntegrable_const 1)

/-- `f` is bounded, and has the locally integrable derivative `f'` along `v` where no particles meet. -/
structure Nice (v : Conf) (f f' : Conf → ℝ) : Prop where
  bdd : Bdd f
  int : LocallyIntegrable f'
  der : ∀ x, Apart x → HasDerivAt (fun s : ℝ => f (x + s • v)) (f' x) 0

lemma Nice.congr (h : Nice v f f') (k : ∀ x, f' x = g' x) : Nice v f g' := funext k ▸ h
lemma Nice.const (c : ℝ) : Nice v (fun _ => c) fun _ => 0 :=
  ⟨.const c, locallyIntegrable_const 0, fun _ _ => hasDerivAt_const _ _⟩
lemma Nice.add (h : Nice v f f') (k : Nice v g g') : Nice v (fun x => f x + g x) fun x => f' x + g' x :=
  ⟨h.bdd.add k.bdd, h.int.add k.int, fun x hx => (h.der x hx).add (k.der x hx)⟩
lemma Nice.mul (h : Nice v f f') (k : Nice v g g') :
    Nice v (fun x => f x * g x) fun x => g x * f' x + f x * g' x :=
  ⟨h.bdd.mul k.bdd, (k.bdd.local_mul h.int).add (h.bdd.local_mul k.int), fun x hx =>
    ((h.der x hx).mul (k.der x hx)).congr_deriv (by simp [mul_comm])⟩
lemma Nice.inv (h : Nice v f f') {c : ℝ} (hc : 0 < c) (k : ∀ x, c ≤ f x) :
    Nice v (fun x => (f x)⁻¹) fun x => -((f x)⁻¹ ^ 2 * f' x) := by
  have b : Bdd fun x => (f x)⁻¹ := ⟨h.bdd.1.inv, c⁻¹, fun x => by
    --> x : Conf  ⊢ ‖(fun x => (f x)⁻¹) x‖ ≤ c⁻¹
    rw [norm_inv]; /-> ⊢ ‖f x‖⁻¹ ≤ c⁻¹ -/ exact inv_anti₀ hc ((k x).trans (le_abs_self _))⟩
  refine ⟨b, (b.sq.local_mul h.int).neg, fun x hx => ((h.der x hx).inv (hc.trans_le (k _)).ne').congr_deriv ?_⟩
  --> x : Conf;  hx : Apart x  ⊢ -f' x / f (x + 0 • v) ^ 2 = -((f x)⁻¹ ^ 2 * f' x)
  simp; /-> ⊢ -f' x / f x ^ 2 = -((f x ^ 2)⁻¹ * f' x) -/ ring
lemma Nice.sum {s : Finset ℕ} {f f' : ℕ → Conf → ℝ} (h : ∀ i ∈ s, Nice v (f i) (f' i)) :
    Nice v (fun x => ∑ i ∈ s, f i x) fun x => ∑ i ∈ s, f' i x := by
  induction s using Finset.induction_on with
  --> h : ∀ i ∈ ∅, Nice v (f i) (f' i)  ⊢ Nice v (fun x => ∑ i ∈ ∅, f i x) fun x => ∑ i ∈ ∅, f' i x
  | empty => simpa using Nice.const 0
  | insert a s ha ih =>
    --> a : ℕ;  ha : a ∉ s
    --> ih : (∀ i ∈ s, Nice v (f i) (f' i)) → Nice v (fun x => ∑ i ∈ s, f i x) fun x => ∑ i ∈ s, f' i x
    --> h : ∀ i ∈ insert a s, Nice v (f i) (f' i)
    --> ⊢ Nice v (fun x => ∑ i ∈ insert a s, f i x) fun x => ∑ i ∈ insert a s, f' i x
    simp only [sum_insert ha]; /-> ⊢ Nice v (fun x => f a x + ∑ i ∈ s, f i x) fun x => f' a x + ∑ i ∈ s, f' i x -/ exact (h a (by simp)).add (ih fun i hi => h i (by simp [hi]))
lemma Nice.pow (h : Nice v f f') (k : ℕ) : Nice v (fun x => f x ^ k) fun x => k * f x ^ (k - 1) * f' x := by
  induction k with
  --> ⊢ Nice v (fun x => f x ^ 0) fun x => ↑0 * f x ^ (0 - 1) * f' x
  | zero => simpa using Nice.const 1
  --> ih : Nice v (fun x => f x ^ k) fun x => ↑k * f x ^ (k - 1) * f' x
  --> ⊢ Nice v (fun x => f x ^ (k + 1)) fun x => ↑(k + 1) * f x ^ (k + 1 - 1) * f' x
  | succ k ih => simp only [pow_succ]; /-> ⊢ Nice v (fun x => f x ^ k * f x) fun x => ↑(k + 1) * f x ^ (k + 1 - 1) * f' x -/ exact (ih.mul h).congr fun x => by cases k <;> simp; /-> x : Conf;  ih : Nice v (fun x => f x ^ (n✝ + 1)) fun x => ↑(n✝ + 1) * f x ^ (n✝ + 1 - 1) * f' x  ⊢ f x * ((↑n✝ + 1) * f x ^ n✝ * f' x) + f x ^ (n✝ + 1) * f' x = (↑n✝ + 1 + 1) * f x ^ (n✝ + 1) * f' x -/ ring
lemma Nice.prod {s : Finset ℕ} {f f' : ℕ → Conf → ℝ} (h : ∀ i ∈ s, Nice v (f i) (f' i)) :
    Nice v (fun x => ∏ i ∈ s, f i x) fun x => ∑ i ∈ s, (∏ j ∈ s.erase i, f j x) * f' i x := by
  induction s using Finset.induction_on with
  --> h : ∀ i ∈ ∅, Nice v (f i) (f' i)
  --> ⊢ Nice v (fun x => ∏ i ∈ ∅, f i x) fun x => ∑ i ∈ ∅, (∏ j ∈ ∅.erase i, f j x) * f' i x
  | empty => simpa using Nice.const 1
  | insert a s ha ih =>
    --> a : ℕ;  ha : a ∉ s
    --> ih : (∀ i ∈ s, Nice v (f i) (f' i)) → Nice v (fun x => ∏ i ∈ s, f i x) fun x => ∑ i ∈ s, (∏ j ∈ s.erase i, f j x) * f' i x
    --> h : ∀ i ∈ insert a s, Nice v (f i) (f' i)
    --> ⊢ Nice v (fun x => ∏ i ∈ insert a s, f i x) fun x => ∑ i ∈ insert a s, (∏ j ∈ (insert a s).erase i, f j x) * f' i x
    simp only [prod_insert ha]
    --> ⊢ Nice v (fun x => f a x * ∏ i ∈ s, f i x) …
    refine ((h a (by simp)).mul (ih fun i hi => h i (by simp [hi]))).congr fun x => ?_
    --> x : Conf  ⊢ (∏ i ∈ s, f i x) * f' a x + f a x * ∑ i ∈ s, (∏ j ∈ s.erase i, f j x) * f' i x = …
    rw [sum_insert ha, erase_insert ha, mul_sum]
    --> ⊢ (∏ i ∈ s, f i x) * f' a x + ∑ i ∈ s, f a x * ((∏ j ∈ s.erase i, f j x) * f' i x) = (∏ j ∈ s, f j x) * f' a x + ∑ x_1 ∈ s, (∏ j ∈ (insert a s).erase x_1, f j x) * f' x_1 x
    refine congrArg _ (sum_congr rfl fun i hi => ?_)
    --> i : ℕ;  hi : i ∈ s
    --> ⊢ f a x * ((∏ j ∈ s.erase i, f j x) * f' i x) = (∏ j ∈ (insert a s).erase i, f j x) * f' i x
    rw [erase_insert_of_ne (by grind), prod_insert (by simp [ha]), mul_assoc]

/-- Almost every line in the direction `v` misses the collisions, if `v` leaves a coordinate `k` alone. -/
lemma Nice.parts (h : Nice v f f') (k : Fin 3) (hv : ∀ a, v a k = 0) (hg : ContDiff ℝ 1 g)
    (hc : HasCompactSupport g) : Integrable (fun x => f' x * g x + f x * fderiv ℝ g x v) ∧
      ∫ x, (f' x * g x + f x * fderiv ℝ g x v) = 0 := by
  classical
  have i1 : Integrable fun x => f' x * g x := h.int.integrable_smul_right_of_hasCompactSupport hg.continuous hc
  have i2 : Integrable fun x => f x * fderiv ℝ g x v := h.bdd.local.integrable_smul_right_of_hasCompactSupport
    ((hg.continuous_fderiv one_ne_zero).clm_apply continuous_const) (hc.fderiv_apply ℝ v)
  have i3 : Integrable fun x => f x * g x := h.bdd.local.integrable_smul_right_of_hasCompactSupport hg.continuous hc
  let cut (f : Conf → ℝ) (x : Conf) : ℝ := if ∀ a b, a ≠ b → x a k ≠ x b k then f x else 0
  have e (f g : Conf → ℝ) : (fun x => f x * g x) =ᵐ[volume] fun x => cut f x * g x :=
    (ae_coord k).mono fun x hx => by simp only [cut, if_pos hx]
  have := integral_bilinear_hasLineDerivAt_right_eq_neg_left_of_integrable (B := ContinuousLinearMap.mul ℝ ℝ)
    (f := cut f) (f' := cut f') (g := g) (g' := fun x => fderiv ℝ g x v) (v := v)
    (i1.congr (e _ _)) (i2.congr (e _ _)) (i3.congr (e _ _)) (fun x _ => by
      --> x : Conf;  x✝ : x ∈ tsupport g  ⊢ HasLineDerivAt ℝ (cut f) (cut f' x) x v
      have hs (s : ℝ) (a) : (x + s • v) a k = x a k := by simp [hv]
      simp only [HasLineDerivAt, cut, hs]
      --> ⊢ HasDerivAt (fun t => if ∀ (a b : Fin 5), a ≠ b → (x a).ofLp k ≠ (x b).ofLp k then f (x + t • v) else 0) (if ∀ (a b : Fin 5), a ≠ b → (x a).ofLp k ≠ (x b).ofLp k then f' x else 0) 0
      split_ifs with hx
      --> hx : ∀ (a b : Fin 5), a ≠ b → (x a).ofLp k ≠ (x b).ofLp k
      --> ⊢ HasDerivAt (fun t => f (x + t • v)) (f' x) 0
      · exact h.der x fun a b k e => hx a b k (by rw [sub_eq_zero.1 e])
      --> hx : ¬∀ (a b : Fin 5), a ≠ b → (x a).ofLp k ≠ (x b).ofLp k  ⊢ HasDerivAt (fun t => 0) 0 0
      · exact hasDerivAt_const _ _)
    (fun x _ => (hg.differentiable one_ne_zero x).hasFDerivAt.hasLineDerivAt v)
  --> this : ∫ (x : Conf), ((ContinuousLinearMap.mul ℝ ℝ) (cut f x)) ((fderiv ℝ g x) v) ∂volume = -∫ (x : Conf), ((ContinuousLinearMap.mul ℝ ℝ) (cut f' x)) (g x) ∂volume
  refine ⟨i1.add i2, ?_⟩
  --> ⊢ ∫ (x : Conf), f' x * g x + f x * (fderiv ℝ g x) v = 0
  simp only [ContinuousLinearMap.mul_apply'] at this
  --> this : ∫ (x : Conf), cut f x * (fderiv ℝ g x) v ∂volume = -∫ (x : Conf), cut f' x * g x ∂volume
  rw [integral_add i1 i2, integral_congr_ae (e f' g), integral_congr_ae (e f _), this, add_neg_cancel]

lemma norm_line {y : Space} (hy : y ≠ 0) (c : ℝ) (k : Fin 3) :
    HasDerivAt (fun s : ℝ => ‖y + s • c • EuclideanSpace.single k 1‖) (c * (y k / ‖y‖)) 0 := by
  have h := ((((hasDerivAt_id (0 : ℝ)).smul_const (c • EuclideanSpace.single k (1 : ℝ))).const_add y).norm_sq).sqrt
    (by simpa using hy)
  --> h : HasDerivAt (fun y_1 => √(‖y + id y_1 • c • EuclideanSpace.single k 1‖ ^ 2)) (2 * inner ℝ (y + id 0 • c • EuclideanSpace.single k 1) (1 • c • EuclideanSpace.single k 1) / (2 * √(‖y + id 0 • c • EuclideanSpace.single k 1‖ ^ 2))) 0
  simp only [Real.sqrt_sq (norm_nonneg _)] at h
  --> h : HasDerivAt (fun y_1 => …) (… / (2 * …)) 0
  refine h.congr_deriv ?_
  --> ⊢ 2 * inner ℝ (y + id 0 • c • EuclideanSpace.single k 1) (1 • c • EuclideanSpace.single k 1) / (2 * ‖y + id 0 • c • EuclideanSpace.single k 1‖) = c * (y.ofLp k / ‖y‖)
  simp [inner_smul_right, EuclideanSpace.inner_single_right]
  --> ⊢ 2 * (c * y.ofLp k) / (2 * ‖y‖) = c * (y.ofLp k / ‖y‖)
  ring

end
end Numerics

/-! ## The lower bound -/
namespace Numerics
open Finset
noncomputable section

def pick (i : ℕ) : Fin 5 := ⟨i % 5, by omega⟩
def rel (x : Conf) (e : ℕ) : Space := x (pick (head e)) - x (pick (tail e))
def tt (x : Conf) (e : ℕ) : ℝ := (lo e * ‖rel x e‖ + hi e * aa e) / (‖rel x e‖ + aa e)
def unit (x : Conf) (e : ℕ) (k : Fin 3) : ℝ := rel x e k / ‖rel x e‖
/-- Moves particle `i + 1` along axis `k`, with the centre of mass fixed. -/
def dir (i : ℕ) (k : Fin 3) : Conf :=
  fun a => ((if a.val = i + 1 then 1 else 0) - (mass + 4)⁻¹ : ℝ) • EuclideanSpace.single k 1

lemma ends {e} (he : e < 10) : tail e < head e ∧ head e < 5 := by
  interval_cases e <;> simp [tail, head]
lemma pick_ne {e} (he : e < 10) : pick (head e) ≠ pick (tail e) := by
  have := ends he
  --> this : tail e < head e ∧ head e < 5
  simp only [pick, ne_eq, Fin.mk.injEq]; /-> ⊢ ¬head e % 5 = tail e % 5 -/ omega
lemma rel_dir {e} (he : e < 10) (x : Conf) (s : ℝ) (i k) :
    rel (x + s • dir i k) e = rel x e + s • inc (i + 1) e • EuclideanSpace.single k 1 := by
  have h1 : (pick (head e)).val = head e := Nat.mod_eq_of_lt (ends he).2
  have h2 : (pick (tail e)).val = tail e := Nat.mod_eq_of_lt ((ends he).1.trans (ends he).2)
  simp only [rel, dir, inc, Pi.add_apply, Pi.smul_apply, h1, h2]
  --> ⊢ x (pick (head e)) + s • ((if head e = i + 1 then 1 else 0) - (mass + 4)⁻¹) • EuclideanSpace.single k 1 - (x (pick (tail e)) + s • ((if tail e = i + 1 then 1 else 0) - (mass + 4)⁻¹) • EuclideanSpace.single k 1) = x (pick (head e)) - x (pick (tail e)) + s • ((if head e = i + 1 then 1 else 0) - if tail e = i + 1 then 1 else 0) • EuclideanSpace.single k 1
  module
lemma inc_zero {e} (he : e < 10) : inc 0 e = -(inc 1 e + inc 2 e + inc 3 e + inc 4 e) := by
  interval_cases e <;> norm_num [inc, tail, head]
@[fun_prop] lemma rel_continuous (e) : Continuous fun x => rel x e := by unfold rel; /-> ⊢ Continuous fun x => x (pick (head e)) - x (pick (tail e)) -/ fun_prop

lemma unit_bdd (e k) : Bdd fun x => unit x e k := by
  refine ⟨Measurable.div (Continuous.measurable (by fun_prop)) (Continuous.measurable (by fun_prop)), 1, fun x => ?_⟩
  --> x : Conf  ⊢ ‖(fun x => unit x e k) x‖ ≤ 1
  simp only [unit, norm_div, norm_norm]
  --> ⊢ ‖(rel x e).ofLp k‖ / ‖rel x e‖ ≤ 1
  exact div_le_one_of_le₀ (PiLp.norm_apply_le _ _) (norm_nonneg _)
lemma unit_sq {x e} (hx : Apart x) (he : e < 10) : ∑ k, unit x e k ^ 2 = 1 := by
  have : ‖rel x e‖ ≠ 0 := norm_ne_zero_iff.2 (hx _ _ (pick_ne he))
  simp only [unit, div_pow, ← sum_div]
  --> ⊢ (∑ i, (rel x e).ofLp i ^ 2) / ‖rel x e‖ ^ 2 = 1
  rw [div_eq_one_iff_eq (by positivity), EuclideanSpace.norm_sq_eq]; /-> ⊢ ∑ i, (rel x e).ofLp i ^ 2 = ∑ i, ‖(rel x e).ofLp i‖ ^ 2 -/ simp

lemma unit_nice {e} (he : e < 10) (i k) :
    Nice (dir i k) (fun x => unit x e k) fun x => inc (i + 1) e * (1 - unit x e k ^ 2) * ‖rel x e‖⁻¹ := by
  refine ⟨unit_bdd e k, ((Bdd.const _).mul ((Bdd.const 1).sub (unit_bdd e k).sq)).local_mul
    (coulomb_local (pick_ne he)), fun x hx => ?_⟩
  --> x : Conf;  hx : Apart x
  --> ⊢ HasDerivAt (fun s => unit (x + s • dir i k) e k) (inc (i + 1) e * (1 - unit x e k ^ 2) * ‖rel x e‖⁻¹) 0
  have h0 : rel x e ≠ 0 := hx _ _ (pick_ne he)
  have h1 : HasDerivAt (fun s : ℝ => (rel x e + s • inc (i + 1) e • EuclideanSpace.single k (1 : ℝ)) k)
      (inc (i + 1) e) 0 := by simpa using hasDerivAt_mul_const (inc (i + 1) e)
  simp only [unit, rel_dir he]
  --> ⊢ HasDerivAt (fun s => (rel x e + s • inc (i + 1) e • EuclideanSpace.single k 1).ofLp k / ‖rel x e + s • inc (i + 1) e • EuclideanSpace.single k 1‖) (inc (i + 1) e * (1 - ((rel x e).ofLp k / ‖rel x e‖) ^ 2) * ‖rel x e‖⁻¹) 0
  refine (h1.div (norm_line h0 _ k) (by simpa using h0)).congr_deriv ?_
  --> ⊢ (inc (i + 1) e * ‖rel x e + 0 • …‖ - (rel x e + 0 • …).ofLp k * (inc (i + 1) e * ((rel x e).ofLp k / ‖rel x e‖))) / ‖rel x e + 0 • inc (i + 1) e • EuclideanSpace.single k 1‖ ^ 2 = … * ‖rel x e‖⁻¹
  have := norm_ne_zero_iff.2 h0
  --> this : ‖rel x e‖ ≠ 0
  simp only [zero_smul, add_zero]; /-> ⊢ (inc (i + 1) e * ‖rel x e‖ - (rel x e).ofLp k * …) / ‖rel x e‖ ^ 2 = … -/ field_simp

/-- The numerator of the vector field, and the derivatives of the numerator and the denominator. -/
def num (x : Conf) (i : ℕ) (k : Fin 3) : ℝ := ∑ e ∈ range 10, Gv (tt x) i e * unit x e k
def num1 (x : Conf) (i : ℕ) (k : Fin 3) : ℝ :=
  ∑ e ∈ range 10, unit x e k * ∑ f ∈ range 10, Gd (tt x) i e f * (inc (i + 1) f * unit x f k)
def num2 (x : Conf) (i : ℕ) (k : Fin 3) : ℝ :=
  ∑ e ∈ range 10, Gv (tt x) i e * (inc (i + 1) e * (1 - unit x e k ^ 2) * ‖rel x e‖⁻¹)
def den1 (x : Conf) (i : ℕ) (k : Fin 3) : ℝ := ∑ f ∈ range 10, Wd (tt x) f * (inc (i + 1) f * unit x f k)

def bracket (m W : ℝ) (N A B D : ℕ → ℝ) : ℝ :=
  ∑ i ∈ range 4, (A i + (2 * N i + (B i + (∑ j ∈ range 4, B j) / m) / 2) * D i + W / 2 * D i ^ 2) +
    W / 2 * (∑ i ∈ range 4, D i) ^ 2 / m

lemma bracket_le {m W p : ℝ} (hm : 0 < m) (hW : 0 < W) (hp : p ≠ 0) (N A B s : ℕ → ℝ) (P : ℝ) :
    p ^ 2 / W * bracket m W N A B (fun i => s i / p - B i / (2 * W)) ≤
      (m * P - ∑ i ∈ range 4, s i) ^ 2 / (2 * m) + ∑ i ∈ range 4, (s i + P) ^ 2 / 2 +
      ∑ i ∈ range 4, ((W⁻¹ * A i + N i * -(W⁻¹ ^ 2 * B i)) * p ^ 2 + N i * W⁻¹ * (2 * p * s i)) := by
  refine (le_add_of_nonneg_right (b := (m + 4) * P ^ 2 / 2 +
    p ^ 2 * (∑ i ∈ range 4, B i ^ 2 + (∑ i ∈ range 4, B i) ^ 2 / m) / (8 * W ^ 2)) (by positivity)).trans_eq ?_
  --> ⊢ … + ((m + 4) * P ^ 2 / 2 + p ^ 2 * (∑ i ∈ range 4, B i ^ 2 + (∑ i ∈ range 4, B i) ^ 2 / m) / (8 * W ^ 2)) = …
  simp only [bracket, sum_range_succ, sum_range_zero]
  field_simp; ring

lemma potential_eq (x : Conf) :
    potential ![charge, -1, -1, 1, 1] x = ∑ e ∈ range 10, chg (head e) * chg (tail e) * ‖rel x e‖⁻¹ := by
  have (i : Fin 5) : Iio i = univ.filter (· < i) := by ext; /-> ⊢ a✝ ∈ Iio i ↔ a✝ ∈ {x | x < i} -/ simp
  simp only [potential, this, sum_filter, Fin.sum_univ_five, sum_range_succ, sum_range_zero]
  simp [rel, head, tail, chg, pick, div_eq_mul_inv]
  --> ⊢ -(charge * ‖x 1 - x 0‖⁻¹) + (-(charge * ‖x 2 - x 0‖⁻¹) + ‖x 2 - x 1‖⁻¹) + (charge * ‖x 3 - x 0‖⁻¹ + -‖x 3 - x 1‖⁻¹ + -‖x 3 - x 2‖⁻¹) + (charge * ‖x 4 - x 0‖⁻¹ + -‖x 4 - x 1‖⁻¹ + -‖x 4 - x 2‖⁻¹ + ‖x 4 - x 3‖⁻¹) = -(charge * ‖x 1 - x 0‖⁻¹) + -(charge * ‖x 2 - x 0‖⁻¹) + ‖x 2 - x 1‖⁻¹ + charge * ‖x 3 - x 0‖⁻¹ + -‖x 3 - x 1‖⁻¹ + -‖x 3 - x 2‖⁻¹ + charge * ‖x 4 - x 0‖⁻¹ + -‖x 4 - x 1‖⁻¹ + -‖x 4 - x 2‖⁻¹ + ‖x 4 - x 3‖⁻¹
  ring

variable (F : Facts)
include F

lemma tt_eq {e} (he : e < 10) (x : Conf) : 0 ≤ tt x e - lo e ∧ aa e * (hi e - tt x e) = ‖rel x e‖ * (tt x e - lo e) := by
  obtain ⟨h1, -, h2, -⟩ := F.1 e he
  --> h1 : 0 < aa e;  h2 : lo e < hi e
  have : 0 < ‖rel x e‖ + aa e := by positivity
  unfold tt
  --> ⊢ 0 ≤ (lo e * ‖rel x e‖ + hi e * aa e) / (‖rel x e‖ + aa e) - lo e ∧ aa e * (hi e - (lo e * ‖rel x e‖ + hi e * aa e) / (‖rel x e‖ + aa e)) = ‖rel x e‖ * ((lo e * ‖rel x e‖ + hi e * aa e) / (‖rel x e‖ + aa e) - lo e)
  constructor
  --> ⊢ 0 ≤ (lo e * ‖rel x e‖ + hi e * aa e) / (‖rel x e‖ + aa e) - lo e
  · rw [sub_nonneg, le_div_iff₀ this]; /-> ⊢ lo e * (‖rel x e‖ + aa e) ≤ lo e * ‖rel x e‖ + hi e * aa e -/ nlinarith
  --> ⊢ aa e * (hi e - (lo e * ‖rel x e‖ + hi e * aa e) / (‖rel x e‖ + aa e)) = ‖rel x e‖ * ((lo e * ‖rel x e‖ + hi e * aa e) / (‖rel x e‖ + aa e) - lo e)
  · field_simp; /-> ⊢ aa e * (hi e * (‖rel x e‖ + aa e) - (lo e * ‖rel x e‖ + aa e * hi e)) = ‖rel x e‖ * (lo e * ‖rel x e‖ + aa e * hi e - lo e * (‖rel x e‖ + aa e)) -/ ring
lemma tt_box (x : Conf) : Box (tt x) := fun e he => by
  --> ⊢ lo e ≤ tt x e ∧ tt x e ≤ hi e
  obtain ⟨h1, h2⟩ := tt_eq F he x
  --> h1 : 0 ≤ tt x e - lo e;  h2 : aa e * (hi e - tt x e) = ‖rel x e‖ * (tt x e - lo e)
  exact ⟨by linarith, by nlinarith [(F.1 e he).1, mul_nonneg (norm_nonneg (rel x e)) h1]⟩

lemma tt_nice {e} (he : e < 10) (i k) :
    Nice (dir i k) (fun x => tt x e) fun x => slope e * (tt x e - lo e) ^ 2 * (inc (i + 1) e * unit x e k) := by
  obtain ⟨h1, h3, h2, h4⟩ := F.1 e he
  --> h1 : 0 < aa e;  h3 : -1 ≤ lo e;  h2 : lo e < hi e;  h4 : hi e ≤ 1
  have b : Bdd fun x => tt x e :=
    ⟨Measurable.div (Continuous.measurable (by fun_prop)) (Continuous.measurable (by fun_prop)), 1, fun x =>
      abs_le.2 ⟨h3.trans (tt_box F x e he).1, (tt_box F x e he).2.trans h4⟩⟩
  refine ⟨b, (((Bdd.const _).mul (b.sub (.const _)).sq).mul ((Bdd.const _).mul (unit_bdd e k))).local, fun x hx => ?_⟩
  --> x : Conf;  hx : Apart x
  --> ⊢ HasDerivAt (fun s => tt (x + s • dir i k) e) (slope e * (tt x e - lo e) ^ 2 * (inc (i + 1) e * unit x e k)) 0
  have h := norm_line (y := rel x e) (hx _ _ (pick_ne he)) (inc (i + 1) e) k
  --> h : HasDerivAt (fun s => ‖rel x e + s • inc (i + 1) e • EuclideanSpace.single k 1‖) (inc (i + 1) e * ((rel x e).ofLp k / ‖rel x e‖)) 0
  simp only [tt, rel_dir he]
  --> ⊢ HasDerivAt (fun s => (lo e * ‖rel x e + s • inc (i + 1) e • EuclideanSpace.single k 1‖ + hi e * aa e) / (‖rel x e + s • inc (i + 1) e • EuclideanSpace.single k 1‖ + aa e)) (slope e * ((lo e * ‖rel x e‖ + hi e * aa e) / (‖rel x e‖ + aa e) - lo e) ^ 2 * (inc (i + 1) e * unit x e k)) 0
  refine (((h.const_mul _).add_const _).div (h.add_const _) (by positivity)).congr_deriv ?_
  --> ⊢ (lo e * (inc (i + 1) e * ((rel x e).ofLp k / ‖rel x e‖)) * (‖rel x e + 0 • …‖ + aa e) - (lo e * ‖rel x e + 0 • …‖ + hi e * aa e) * (inc (i + 1) e * ((rel x e).ofLp k / ‖rel x e‖))) / (‖rel x e + 0 • inc (i + 1) e • EuclideanSpace.single k 1‖ + aa e) ^ 2 = … * (inc (i + 1) e * unit x e k)
  have := (sub_pos.2 h2).ne'
  --> this : hi e - lo e ≠ 0
  simp only [zero_smul, add_zero, slope, unit]; field_simp; /-> ⊢ inc (i + 1) e * (rel x e).ofLp k * aa e * (lo e * (‖rel x e‖ + aa e) - (lo e * ‖rel x e‖ + aa e * hi e)) * (hi e - lo e) / ‖rel x e‖ = -(inc (i + 1) e * (rel x e).ofLp k * (lo e * ‖rel x e‖ + aa e * hi e - lo e * (‖rel x e‖ + aa e)) ^ 2 / ‖rel x e‖) -/ ring

lemma ev_nice (K c i k) : Nice (dir i k) (fun x => ev (tt x) K c)
    fun x => ∑ f ∈ range 10, radial (tt x) f K c * (inc (i + 1) f * unit x f k) := by
  refine (Nice.sum fun j _ => (Nice.const (c j)).mul
    (Nice.prod fun e he => (tt_nice F (mem_range.1 he) i k).pow (ex j e))).congr fun x => ?_
  --> x : Conf
  --> ⊢ ∑ i_1 ∈ range K, ((∏ i ∈ range 10, tt x i ^ ex i_1 i) * 0 + c i_1 * ∑ i_2 ∈ range 10, (∏ j ∈ (range 10).erase i_2, tt x j ^ ex i_1 j) * (↑(ex i_1 i_2) * tt x i_2 ^ (ex i_1 i_2 - 1) * (slope i_2 * (tt x i_2 - lo i_2) ^ 2 * (inc (i + 1) i_2 * unit x i_2 k)))) = …
  simp only [radial, dev, mul_zero, zero_add, mul_sum, sum_mul]
  rw [sum_comm]
  --> ⊢ ∑ y ∈ range 10, ∑ x_1 ∈ range K, c x_1 * ((∏ i ∈ (range 10).erase y, tt x i ^ ex x_1 i) * (↑(ex x_1 y) * tt x y ^ (ex x_1 y - 1) * (slope y * (tt x y - lo y) ^ 2 * (inc (i + 1) y * unit x y k)))) = ∑ x_1 ∈ range 10, ∑ i_1 ∈ range K, c i_1 * ((∏ e ∈ (range 10).erase x_1, tt x e ^ ex i_1 e) * (↑(ex i_1 x_1) * tt x x_1 ^ (ex i_1 x_1 - 1))) * (slope x_1 * (tt x x_1 - lo x_1) ^ 2) * (inc (i + 1) x_1 * unit x x_1 k)
  exact sum_congr rfl fun _ _ => sum_congr rfl fun _ _ => by ring

lemma Wv_pos (hm : 0 < mass) : ∃ c > 0, ∀ x, c ≤ Wv (tt x) := by
  refine ⟨1e-22 / ((1 + 1 / mass) / 2), by positivity, ?_⟩
  --> ⊢ ∀ (x : Conf), 1e-22 / ((1 + 1 / mass) / 2) ≤ Wv (tt x)
  have hc : Continuous fun x => Wv (tt x) := by
    have (e : ℕ) (he : e ∈ range 10) : Continuous fun x => tt x e := by
      have := (F.1 e (mem_range.1 he)).1
      --> this : 0 < aa e
      unfold tt; /-> ⊢ Continuous fun x => (lo e * ‖rel x e‖ + hi e * aa e) / (‖rel x e‖ + aa e) -/ fun_prop (disch := intro x; /-> x : Conf  ⊢ ‖rel x e‖ + aa e ≠ 0 -/ positivity)
    unfold Wv ev mono
    --> ⊢ Continuous fun x => ∑ j ∈ range M2, w j * ∏ e ∈ range 10, tt x e ^ ex j e
    exact continuous_finsetSum _ fun j _ => continuous_const.mul <| continuous_finsetProd _ fun e he => (this e he).pow _
  refine (Measure.dense_of_ae ae_apart).induction (fun x hx => ?_) (isClosed_le continuous_const hc)
  --> x : Conf;  hx : x ∈ {x | Apart x}
  have := certificate F (tt_box F x) (fun e => ‖rel x e‖⁻¹) (fun e he => ⟨by positivity, by
      --> e : ℕ;  he : e < 10  ⊢ aa e * (hi e - tt x e) * ‖rel x e‖⁻¹ = tt x e - lo e
      have : ‖rel x e‖ ≠ 0 := norm_ne_zero_iff.2 (hx _ _ (pick_ne he))
      rw [(tt_eq F he x).2]; /-> ⊢ ‖rel x e‖ * (tt x e - lo e) * ‖rel x e‖⁻¹ = tt x e - lo e -/ field_simp⟩)
    (fun k s => if k = 0 ∧ s = 10 then 1 else 0) (fun s u => if u = 10 then if s = 10 then 1 else 0 else 0)
    (fun s u => by simp [Fin.sum_univ_three]) 0 (fun e he => by simp [he.ne]) (fun k _ h hh => by simp [hh.ne])
  rw [div_le_iff₀' (by positivity)]
  --> ⊢ 1e-22 ≤ (1 + 1 / mass) / 2 * Wv (tt x)
  simpa [sum_range_succ] using this

lemma bracket_nonneg {x} (hx : Apart x) (D : ℕ → Fin 3 → ℝ) :
    0 ≤ Wv (tt x) * (potential ![charge, -1, -1, 1, 1] x - energy) +
      ∑ k, bracket mass (Wv (tt x)) (num x · k) (fun i => num1 x i k + num2 x i k) (den1 x · k) (D · k) := by
  have h0 {e} (he : e < 10) : ‖rel x e‖ ≠ 0 := norm_ne_zero_iff.2 (hx _ _ (pick_ne he))
  have h := certificate F (tt_box F x) (fun e => ‖rel x e‖⁻¹)
    (fun e he => ⟨by positivity, by have := h0 he; rw [(tt_eq F he x).2]; /-> e : ℕ;  he : e < 10;  this : ‖rel x e‖ ≠ 0  ⊢ ‖rel x e‖ * (tt x e - lo e) * ‖rel x e‖⁻¹ = tt x e - lo e -/ field_simp⟩)
    (fun k s => if s < 10 then unit x s k else D (s - 10) k) _ (fun _ _ => rfl) 1
    (fun e he => by simpa only [if_pos he, sq] using unit_sq hx he) (fun q hq h _ => by
      --> q : ℕ;  hq : q < 10;  h : ℕ;  x✝ : h < 10
      --> ⊢ (∑ p ∈ range 3, side (tt x) q p * ∑ k, (if tri q p < 10 then unit x (tri q p) k else D (tri q p - 10) k) * if h < 10 then unit x h k else D (h - 10) k) = 0
      obtain ⟨k0, k1, k2, k3⟩ := F.2.1 q hq
      --> k0 : ∀ p < 3, tri q p < 10;  k1 : head (tri q 0) = head (tri q 2)
      --> k2 : tail (tri q 0) = head (tri q 1);  k3 : tail (tri q 1) = tail (tri q 2)
      simp only [mul_sum]
      --> ⊢ ∑ x_1 ∈ range 3, ∑ i, side (tt x) q x_1 * ((if tri q x_1 < 10 then unit x (tri q x_1) i else D (tri q x_1 - 10) i) * if h < 10 then unit x h i else D (h - 10) i) = 0
      rw [sum_comm]
      --> ⊢ ∑ y, ∑ x_1 ∈ range 3, side (tt x) q x_1 * ((if tri q x_1 < 10 then unit x (tri q x_1) y else D (tri q x_1 - 10) y) * if h < 10 then unit x h y else D (h - 10) y) = 0
      refine sum_eq_zero fun k _ => ?_
      --> k : Fin 3;  x✝ : k ∈ univ
      --> ⊢ ∑ x_1 ∈ range 3, side (tt x) q x_1 * ((if tri q x_1 < 10 then unit x (tri q x_1) k else D (tri q x_1 - 10) k) * if h < 10 then unit x h k else D (h - 10) k) = 0
      simp only [← mul_assoc, ← sum_mul]
      --> ⊢ ((∑ i ∈ range 3, side (tt x) q i * if tri q i < 10 then unit x (tri q i) k else D (tri q i - 10) k) * …) = 0
      refine mul_eq_zero_of_left ?_ _
      --> ⊢ (∑ i ∈ range 3, side (tt x) q i * if tri q i < 10 then unit x (tri q i) k else D (tri q i - 10) k) = 0
      have a (p) (hp : p < 3) : aa (tri q p) * (hi (tri q p) - tt x (tri q p)) * unit x (tri q p) k =
          (tt x (tri q p) - lo (tri q p)) * rel x (tri q p) k := by
        have := h0 (k0 p hp)
        --> this : ‖rel x (tri q p)‖ ≠ 0
        rw [(tt_eq F (k0 p hp) x).2, unit]; /-> ⊢ ‖rel x (tri q p)‖ * (tt x (tri q p) - lo (tri q p)) * ((rel x (tri q p)).ofLp k / ‖rel x (tri q p)‖) = … -/ field_simp
      have b : rel x (tri q 2) k = rel x (tri q 0) k + rel x (tri q 1) k := by simp [rel, k1, k2, k3]
      norm_num [sum_range_succ, side, k0]
      have a0 := a 0 (by omega); have a1 := a 1 (by omega); have a2 := a 2 (by omega)
      --> a0 : aa (tri q 0) * (hi (tri q 0) - tt x (tri q 0)) * unit x (tri q 0) k = (tt x (tri q 0) - lo (tri q 0)) * (rel x (tri q 0)).ofLp k
      --> a1 : aa (tri q 1) * (hi (tri q 1) - tt x (tri q 1)) * unit x (tri q 1) k = (tt x (tri q 1) - lo (tri q 1)) * (rel x (tri q 1)).ofLp k
      --> a2 : aa (tri q 2) * (hi (tri q 2) - tt x (tri q 2)) * unit x (tri q 2) k = (tt x (tri q 2) - lo (tri q 2)) * (rel x (tri q 2)).ofLp k
      --> ⊢ (long)
      rw [b] at a2
      --> a2 : … = (tt x (tri q 2) - lo (tri q 2)) * ((rel x (tri q 0)).ofLp k + (rel x (tri q 1)).ofLp k)
      --> ⊢ (long)
      linear_combination (tt x (tri q 1) - lo (tri q 1)) * (tt x (tri q 2) - lo (tri q 2)) * a0 +
        (tt x (tri q 0) - lo (tri q 0)) * (tt x (tri q 2) - lo (tri q 2)) * a1 -
        (tt x (tri q 1) - lo (tri q 1)) * (tt x (tri q 0) - lo (tri q 0)) * a2)
  have h := le_trans (mul_nonneg (by norm_num) (sum_nonneg fun _ _ => mul_self_nonneg _)) h
  have h2 (i) : ∑ k, num2 x i k = ∑ e ∈ range 10, Gv (tt x) i e * (inc (i + 1) e * 2 * ‖rel x e‖⁻¹) := by
    simp only [num2]
    --> ⊢ ∑ k, ∑ e ∈ range 10, Gv (tt x) i e * (inc (i + 1) e * (1 - unit x e k ^ 2) * ‖rel x e‖⁻¹) = …
    rw [sum_comm]
    --> ⊢ ∑ y ∈ range 10, ∑ x_1, Gv (tt x) i y * (inc (i + 1) y * (1 - unit x y x_1 ^ 2) * ‖rel x y‖⁻¹) = …
    refine sum_congr rfl fun e he => ?_
    --> e : ℕ;  he : e ∈ range 10
    --> ⊢ ∑ x_1, Gv (tt x) i e * (inc (i + 1) e * (1 - unit x e x_1 ^ 2) * ‖rel x e‖⁻¹) = …
    simp only [← mul_sum, ← sum_mul, sum_sub_distrib, unit_sq hx (mem_range.1 he)]
    --> ⊢ Gv (tt x) i e * (inc (i + 1) e * (∑ x, 1 - 1) * ‖rel x e‖⁻¹) = …
    norm_num
  simp only [Fin.sum_univ_three, sum_range_succ, sum_range_zero] at h2
  simp only [potential_eq, bracket, num, num1, den1, Fin.sum_univ_three, sum_range_succ, sum_range_zero,
    Nat.reduceAdd, Nat.reduceLT, Nat.reduceSub, Nat.reduceEqDiff, if_true, if_false, inc_zero, zero_add] at h ⊢
  refine h.trans_eq ?_
  have a0 := h2 0; have a1 := h2 1; have a2 := h2 2; have a3 := h2 3
  simp only [Nat.reduceAdd] at a0 a1 a2 a3
  linear_combination -a0 - a1 - a2 - a3

theorem lower_bound (hm : 0 < mass) : EnergyAtLeast 5 ![mass, 1, 1, 1, 1] ![charge, -1, -1, 1, 1] energy := by
  intro ψ hψ hc
  --> ψ : (Fin 5 → Space) → ℝ;  hψ : ContDiff ℝ (↑⊤) ψ;  hc : HasCompactSupport ψ
  --> ⊢ energy * ∫ (x : Fin 5 → Space), ψ x ^ 2 ≤ ∫ (x : Fin 5 → Space), kinetic ![mass, 1, 1, 1, 1] ψ x + potential ![charge, -1, -1, 1, 1] x * ψ x ^ 2
  replace hψ : ContDiff ℝ 1 ψ := hψ.of_le (by simp)
  obtain ⟨c, c0, hW⟩ := Wv_pos F hm
  --> c : ℝ;  c0 : c > 0;  hW : ∀ (x : Conf), c ≤ Wv (tt x)
  have hc2 : HasCompactSupport fun x => ψ x ^ 2 := hc.comp_left (g := fun y : ℝ => y ^ 2) (by simp)
  have hn (i k) : Nice (dir i k) (fun x => num x i k) fun x => num1 x i k + num2 x i k :=
    (Nice.sum fun e he => (ev_nice F _ _ i k).mul (unit_nice (mem_range.1 he) i k)).congr fun x => sum_add_distrib
  have hd (i k) : Nice (dir i k) (fun x => Wv (tt x)) fun x => den1 x i k := ev_nice F _ _ i k
  have hp (i k) := ((hn i k).mul ((hd i k).inv c0 hW)).parts (k + 1)
    (fun a => by fin_cases k <;> simp [dir]) (hψ.pow 2) hc2
  --> hp : ∀ (i : ℕ) (k : Fin 3), Integrable (fun x => ((Wv (tt x))⁻¹ * (num1 x i k + num2 x i k) + num x i k * -((Wv (tt x))⁻¹ ^ 2 * den1 x i k)) * ψ x ^ 2 + num x i k * (Wv (tt x))⁻¹ * (fderiv ℝ (fun x => ψ x ^ 2) x) (dir i k)) volume ∧ ∫ (x : Conf), ((Wv (tt x))⁻¹ * (num1 x i k + num2 x i k) + num x i k * -((Wv (tt x))⁻¹ ^ 2 * den1 x i k)) * ψ x ^ 2 + num x i k * (Wv (tt x))⁻¹ * (fderiv ℝ (fun x => ψ x ^ 2) x) (dir i k) = 0
  have hf (x v) : fderiv ℝ (fun x => ψ x ^ 2) x v = 2 * ψ x * fderiv ℝ ψ x v := by
    rw [((hψ.differentiable one_ne_zero x).hasFDerivAt.pow 2).fderiv]; /-> ⊢ ((2 • ψ x ^ (2 - 1)) • fderiv ℝ ψ x) v = 2 * ψ x * (fderiv ℝ ψ x) v -/ simp
  simp only [hf] at hp
  --> hp : ∀ (i : ℕ) (k : Fin 3), Integrable (fun x => … + num x i k * (Wv (tt x))⁻¹ * (2 * ψ x * (fderiv ℝ ψ x) (dir i k))) volume ∧ ∫ (x : Conf), … + num x i k * (Wv (tt x))⁻¹ * (2 * ψ x * (fderiv ℝ ψ x) (dir i k)) = 0
  have i0 (k) := integrable_finsetSum (range 4) fun i _ => (hp i k).1
  --> i0 : ∀ (k : Fin 3), Integrable (fun a => ∑ i ∈ range 4, (((Wv (tt a))⁻¹ * (num1 a i k + num2 a i k) + num a i k * -((Wv (tt a))⁻¹ ^ 2 * den1 a i k)) * ψ a ^ 2 + num a i k * (Wv (tt a))⁻¹ * (2 * ψ a * (fderiv ℝ ψ a) (dir i k)))) volume
  have i1 := integrable_finsetSum univ fun k _ => i0 k
  --> i1 : Integrable (fun a => ∑ i, ∑ i_1 ∈ range 4, (((Wv (tt a))⁻¹ * (num1 a i_1 i + num2 a i_1 i) + num a i_1 i * -((Wv (tt a))⁻¹ ^ 2 * den1 a i_1 i)) * ψ a ^ 2 + num a i_1 i * (Wv (tt a))⁻¹ * (2 * ψ a * (fderiv ℝ ψ a) (dir i_1 i)))) volume
  have i2 : Integrable fun x => kinetic ![mass, 1, 1, 1, 1] ψ x + potential ![charge, -1, -1, 1, 1] x * ψ x ^ 2 := by
    refine Integrable.add (integrable_finsetSum _ fun i _ => integrable_finsetSum _ fun k _ => Integrable.div_const ?_ _) ?_
    --> i : Fin (Nat.succ 0).succ.succ.succ.succ;  x✝¹ : i ∈ univ;  k : Fin 3;  x✝ : k ∈ univ
    --> ⊢ Integrable (fun a => (fderiv ℝ ψ a) (Pi.single i (EuclideanSpace.single k 1)) ^ 2) volume
    · have := (hc.fderiv_apply ℝ (Pi.single i (EuclideanSpace.single k 1))).comp_left (g := fun y : ℝ => y ^ 2) (by simp)
      --> this : HasCompactSupport ((fun y => y ^ 2) ∘ fun x => (fderiv ℝ ψ x) (Pi.single i (EuclideanSpace.single k 1)))
      exact Continuous.integrable_of_hasCompactSupport (((hψ.continuous_fderiv one_ne_zero).clm_apply continuous_const).pow 2) this
    --> ⊢ Integrable (fun x => potential ![charge, -1, -1, 1, 1] x * ψ x ^ 2) volume
    · simp only [potential_eq]
      --> ⊢ Integrable (fun x => (∑ e ∈ range 10, chg (head e) * chg (tail e) * ‖rel x e‖⁻¹) * ψ x ^ 2) volume
      exact (locallyIntegrable_finsetSum _ fun e he => (Bdd.const _).local_mul
        (coulomb_local (pick_ne (mem_range.1 he)))).integrable_smul_right_of_hasCompactSupport (hψ.pow 2).continuous hc2
  rw [← integral_const_mul]
  --> ⊢ ∫ (a : Fin 5 → Space), energy * ψ a ^ 2 ≤ …
  refine (integral_mono_ae (((hψ.pow 2).continuous.integrable_of_hasCompactSupport hc2).const_mul _) (i2.add i1)
    (ae_apart.mono fun x hx => ?_)).trans_eq ?_
  swap
  --> ⊢ ∫ (x : Fin 5 → Space), ((fun x => …) + fun a => ∑ i, ∑ i_1 ∈ range 4, (((Wv (tt a))⁻¹ * (num1 a i_1 i + num2 a i_1 i) + num a i_1 i * -((Wv (tt a))⁻¹ ^ 2 * den1 a i_1 i)) * ψ a ^ 2 + num a i_1 i * (Wv (tt a))⁻¹ * (2 * ψ a * (fderiv ℝ ψ a) (dir i_1 i)))) x ∂volume = ∫ (x : Fin 5 → Space), kinetic ![mass, 1, 1, 1, 1] ψ x + potential ![charge, -1, -1, 1, 1] x * ψ x ^ 2
  · rw [integral_add' i2 i1, integral_finsetSum _ fun k _ => i0 k, sum_eq_zero, add_zero]
    --> ⊢ ∀ x ∈ univ, ∫ (a : Conf), ∑ i ∈ range 4, (((Wv (tt a))⁻¹ * (num1 a i x + num2 a i x) + num a i x * -((Wv (tt a))⁻¹ ^ 2 * den1 a i x)) * ψ a ^ 2 + num a i x * (Wv (tt a))⁻¹ * (2 * ψ a * (fderiv ℝ ψ a) (dir i x))) = 0
    intro k _
    --> k : Fin 3;  a✝ : k ∈ univ
    --> ⊢ ∫ (a : Conf), ∑ i ∈ range 4, (((Wv (tt a))⁻¹ * (num1 a i k + num2 a i k) + num a i k * -((Wv (tt a))⁻¹ ^ 2 * den1 a i k)) * ψ a ^ 2 + num a i k * (Wv (tt a))⁻¹ * (2 * ψ a * (fderiv ℝ ψ a) (dir i k))) = 0
    rw [integral_finsetSum _ fun i _ => (hp i k).1]
    --> ⊢ ∑ i ∈ range 4, ∫ (a : Conf), … + … = 0
    exact sum_eq_zero fun i _ => (hp i k).2
  --> x : Conf;  hx : Apart x
  --> ⊢ (fun x => energy * ψ x ^ 2) x ≤ ((fun x => …) + fun a => ∑ i, ∑ i_1 ∈ range 4, (((Wv (tt a))⁻¹ * (num1 a i_1 i + num2 a i_1 i) + num a i_1 i * -((Wv (tt a))⁻¹ ^ 2 * den1 a i_1 i)) * ψ a ^ 2 + num a i_1 i * (Wv (tt a))⁻¹ * (2 * ψ a * (fderiv ℝ ψ a) (dir i_1 i)))) x
  simp only [Pi.add_apply]
  --> ⊢ energy * ψ x ^ 2 ≤ … + ∑ i, ∑ i_1 ∈ range 4, (((Wv (tt x))⁻¹ * (num1 x i_1 i + num2 x i_1 i) + num x i_1 i * -((Wv (tt x))⁻¹ ^ 2 * den1 x i_1 i)) * ψ x ^ 2 + num x i_1 i * (Wv (tt x))⁻¹ * (2 * ψ x * (fderiv ℝ ψ x) (dir i_1 i)))
  set P : Fin 3 → ℝ := fun k => (∑ a, fderiv ℝ ψ x (Pi.single a (EuclideanSpace.single k 1))) / (mass + 4) with hP
  have hk : kinetic ![mass, 1, 1, 1, 1] ψ x = ∑ k, ((mass * P k - ∑ i ∈ range 4, fderiv ℝ ψ x (dir i k)) ^ 2 / (2 * mass) +
      ∑ i ∈ range 4, (fderiv ℝ ψ x (dir i k) + P k) ^ 2 / 2) := by
    rw [kinetic, sum_comm]
    --> ⊢ ∑ y, ∑ x_1, (fderiv ℝ ψ x) (Pi.single x_1 (EuclideanSpace.single y 1)) ^ 2 / (2 * ![mass, 1, 1, 1, 1] x_1) = …
    refine sum_congr rfl fun k _ => ?_
    --> k : Fin 3;  x✝ : k ∈ univ
    --> ⊢ ∑ x_1, (fderiv ℝ ψ x) (Pi.single x_1 (EuclideanSpace.single k 1)) ^ 2 / (2 * ![mass, 1, 1, 1, 1] x_1) = … + …
    have (i : ℕ) : fderiv ℝ ψ x (dir i k) = ∑ a : Fin 5, ((if a.val = i + 1 then 1 else 0) - (mass + 4)⁻¹) *
        fderiv ℝ ψ x (Pi.single a (EuclideanSpace.single k 1)) := by
      rw [← univ_sum_single (dir i k)]
      --> ⊢ (fderiv ℝ ψ x) (∑ i_1, Pi.single i_1 (dir i k i_1)) = …
      simp only [dir, Pi.single_smul, map_sum, map_smul, smul_eq_mul]
    simp only [this, hP, Fin.sum_univ_five, sum_range_succ, sum_range_zero]
    simp
    field_simp; ring
  by_cases h0 : ψ x = 0
  --> h0 : ψ x = 0
  · simp [h0, hk]; /-> ⊢ 0 ≤ ∑ k, ((mass * P k - ∑ i ∈ range 4, (fderiv ℝ ψ x) (dir i k)) ^ 2 / (2 * mass) + ∑ i ∈ range 4, ((fderiv ℝ ψ x) (dir i k) + P k) ^ 2 / 2) -/ positivity
  --> h0 : ¬ψ x = 0
  have W0 := c0.trans_le (hW x)
  --> W0 : 0 < Wv (tt x)
  have h1 := sum_le_sum (s := univ) fun k _ => bracket_le hm W0 h0 (num x · k) (fun i => num1 x i k + num2 x i k)
    (den1 x · k) (fun i => fderiv ℝ ψ x (dir i k)) (P k)
  have h2 := mul_nonneg (by positivity : 0 ≤ ψ x ^ 2 / Wv (tt x))
    (bracket_nonneg F hx fun i k => fderiv ℝ ψ x (dir i k) / ψ x - den1 x i k / (2 * Wv (tt x)))
  --> h2 : 0 ≤ ψ x ^ 2 / Wv (tt x) * (Wv (tt x) * (potential ![charge, -1, -1, 1, 1] x - energy) + ∑ k, bracket mass (Wv (tt x)) (fun x_1 => num x x_1 k) (fun i => num1 x i k + num2 x i k) (fun x_1 => den1 x x_1 k) fun x_1 => (fderiv ℝ ψ x) (dir x_1 k) / ψ x - den1 x x_1 k / (2 * Wv (tt x)))
  rw [sum_add_distrib, ← hk, ← mul_sum] at h1
  rw [mul_add, ← mul_assoc, div_mul_cancel₀ _ W0.ne'] at h2
  --> h2 : 0 ≤ ψ x ^ 2 * … + ψ x ^ 2 / Wv (tt x) * …
  linarith

end
end Numerics

lemma claim_iff (E : ℝ) : Claim E ↔ EnergyAtLeast 5 ![Numerics.mass, 1, 1, 1, 1] ![Numerics.charge, -1, -1, 1, 1] E := by
  rw [Claim, show nuclearMass = Numerics.mass by norm_num [nuclearMass, Numerics.mass],
    show nuclearCharge = Numerics.charge by norm_num [nuclearCharge, Numerics.charge]]
lemma mass_positive : 0 < Numerics.mass := by norm_num [Numerics.mass]

/-! ## The upper bound -/
namespace Numerics
open Finset Matrix Filter Topology
noncomputable section

/-- A cutoff extends the claim to states without compact support. -/
lemma extend {m q : Fin 5 → ℝ} {E : ℝ} (hm : ∀ a, 0 < m a) (h : EnergyAtLeast 5 m q E) {ψ : Conf → ℝ}
    (hψ : ContDiff ℝ (⊤ : ℕ∞) ψ) (i0 : Integrable fun x => ψ x ^ 2) (i1 : Integrable (kinetic m ψ))
    (i2 : Integrable fun x => potential q x * ψ x ^ 2) :
    E * ∫ x, ψ x ^ 2 ≤ ∫ x, (kinetic m ψ x + potential q x * ψ x ^ 2) := by
  let χ : ContDiffBump (0 : Conf) := ⟨1, 2, one_pos, one_lt_two⟩
  let s (n : ℕ) : ℝ := 1 / (n + 1)
  let φ (n : ℕ) (x : Conf) : ℝ := χ (s n • x) * ψ x
  have s0 (n : ℕ) : 0 < s n := by positivity
  have s1 (n : ℕ) : s n ≤ 1 := div_le_one_of_le₀ (by simp) (by positivity)
  have hχ (n : ℕ) : ContDiff ℝ (⊤ : ℕ∞) fun x : Conf => χ (s n • x) := χ.contDiff.comp (contDiff_const_smul _)
  have hφ (n : ℕ) : ContDiff ℝ (⊤ : ℕ∞) (φ n) := (hχ n).mul hψ
  have χ1 (x : Conf) : χ x ^ 2 ≤ 1 := pow_le_one₀ χ.nonneg χ.le_one
  have near (x : Conf) : ∀ᶠ n in atTop, φ n =ᶠ[𝓝 x] ψ := by
    have : Tendsto (fun n => s n • x) atTop (𝓝 0) := by
      simpa only [zero_smul] using (tendsto_one_div_add_atTop_nhds_zero_nat (𝕜 := ℝ)).smul_const x
    filter_upwards [this.eventually χ.eventuallyEq_one.eventually_nhds] with n hn
    --> n : ℕ;  hn : ∀ᶠ (x : Conf) in 𝓝 (s n • x), ↑χ x = 1 x
    filter_upwards [((continuous_const_smul (s n)).tendsto x).eventually hn] with y hy
    --> y : Conf;  hy : ↑χ (s n • y) = 1 (s n • y)  ⊢ φ n y = ψ y
    simp [φ, hy]
  obtain ⟨C, hC⟩ := (χ.hasCompactSupport.fderiv ℝ).exists_bound_of_continuous
    ((χ.contDiff (n := 1)).continuous_fderiv (by simp))
  --> C : ℝ;  hC : ∀ (x : Conf), ‖fderiv ℝ (↑χ) x‖ ≤ C
  have kin (n : ℕ) (x : Conf) : kinetic m (φ n) x ≤ 2 * kinetic m ψ x + (∑ a, ∑ _k : Fin 3, 2 * C ^ 2 / (2 * m a)) * ψ x ^ 2 := by
    simp only [kinetic, Finset.mul_sum, Finset.sum_mul, ← sum_add_distrib]
    --> ⊢ ∑ i, ∑ k, (fderiv ℝ (φ n) x) (Pi.single i (EuclideanSpace.single k 1)) ^ 2 / (2 * m i) ≤ ∑ x_1, ∑ x_2, (2 * ((fderiv ℝ ψ x) (Pi.single x_1 (EuclideanSpace.single x_2 1)) ^ 2 / (2 * m x_1)) + 2 * C ^ 2 / (2 * m x_1) * ψ x ^ 2)
    refine sum_le_sum fun a _ => sum_le_sum fun k _ => ?_
    --> a : Fin 5;  x✝¹ : a ∈ univ;  k : Fin 3;  x✝ : k ∈ univ
    --> ⊢ (fderiv ℝ (φ n) x) (Pi.single a (EuclideanSpace.single k 1)) ^ 2 / (2 * m a) ≤ 2 * ((fderiv ℝ ψ x) (Pi.single a (EuclideanSpace.single k 1)) ^ 2 / (2 * m a)) + 2 * C ^ 2 / (2 * m a) * ψ x ^ 2
    set v : Conf := Pi.single a (EuclideanSpace.single k 1) with hv
    --> ⊢ (fderiv ℝ (φ n) x) v ^ 2 / (2 * m a) ≤ 2 * ((fderiv ℝ ψ x) v ^ 2 / (2 * m a)) + 2 * C ^ 2 / (2 * m a) * ψ x ^ 2
    have d : HasFDerivAt (φ n) _ x := (((χ.contDiff (n := 1)).differentiable (by simp) (s n • x)).hasFDerivAt.comp x
      ((hasFDerivAt_id x).const_smul (s n))).mul (hψ.differentiable (by simp) x).hasFDerivAt
    --> d : HasFDerivAt (φ n) ((↑χ ∘ HSMul.hSMul (s n)) x • fderiv ℝ ψ x + ψ x • fderiv ℝ (↑χ) (s n • x) ∘SL (s n • ContinuousLinearMap.id ℝ Conf)) x
    have e : fderiv ℝ (φ n) x v = χ (s n • x) * fderiv ℝ ψ x v + ψ x * fderiv ℝ χ (s n • x) (s n • v) := by
      rw [d.fderiv]; /-> ⊢ ((↑χ ∘ HSMul.hSMul (s n)) x • fderiv ℝ ψ x + ψ x • fderiv ℝ (↑χ) (s n • x) ∘SL (s n • ContinuousLinearMap.id ℝ Conf)) v = … -/ simp
    have b : |fderiv ℝ χ (s n • x) (s n • v)| ≤ C * 1 := (fderiv ℝ χ (s n • x)).le_of_opNorm_le_of_le (hC _) (by
      --> ⊢ ‖s n • v‖ ≤ 1
      simpa [norm_smul, hv, Pi.norm_single, abs_of_pos (s0 n)] using s1 n)
    have b := sq_le_sq' (abs_le.1 b).1 (abs_le.1 b).2
    --> b : (fderiv ℝ (↑χ) (s n • x)) (s n • v) ^ 2 ≤ (C * 1) ^ 2
    rw [e, ← mul_div_assoc, div_mul_eq_mul_div, ← add_div]
    --> ⊢ (↑χ (s n • x) * (fderiv ℝ ψ x) v + ψ x * (fderiv ℝ (↑χ) (s n • x)) (s n • v)) ^ 2 / (2 * m a) ≤ (2 * (fderiv ℝ ψ x) v ^ 2 + 2 * C ^ 2 * ψ x ^ 2) / (2 * m a)
    refine div_le_div_of_nonneg_right ?_ (by linarith [hm a])
    --> ⊢ … ≤ 2 * (fderiv ℝ ψ x) v ^ 2 + 2 * C ^ 2 * ψ x ^ 2
    linarith [sq_nonneg (χ (s n • x) * fderiv ℝ ψ x v - ψ x * fderiv ℝ χ (s n • x) (s n • v)),
      mul_le_mul_of_nonneg_right b (sq_nonneg (ψ x)), mul_le_mul_of_nonneg_right (χ1 (s n • x)) (sq_nonneg (fderiv ℝ ψ x v))]
  have cut (n : ℕ) (x : Conf) : ‖φ n x ^ 2‖ ≤ ‖ψ x ^ 2‖ := by
    rw [Real.norm_of_nonneg (sq_nonneg _), Real.norm_of_nonneg (sq_nonneg _), mul_pow]
    --> ⊢ ↑χ (s n • x) ^ 2 * ψ x ^ 2 ≤ ψ x ^ 2
    exact mul_le_of_le_one_left (sq_nonneg _) (χ1 _)
  refine le_of_tendsto_of_tendsto' (b := atTop) (Tendsto.const_mul E ?_) ?_ fun n =>
    h (φ n) (hφ n) (χ.hasCompactSupport.comp_smul (s0 n).ne').mul_right
  --> ⊢ Tendsto (fun n => ∫ (x : Fin 5 → Space), φ n x ^ 2) atTop (𝓝 (∫ (x : Conf), ψ x ^ 2))
  · exact tendsto_integral_of_dominated_convergence _ (fun n => ((hφ n).pow 2).continuous.aestronglyMeasurable) i0.norm
      (fun n => ae_of_all _ (cut n)) (ae_of_all _ fun x => tendsto_nhds_of_eventually_eq <|
        (near x).mono fun n hn => by rw [hn.eq_of_nhds])
  --> ⊢ Tendsto (fun n => ∫ (x : Fin 5 → Space), kinetic m (φ n) x + potential q x * φ n x ^ 2) atTop (𝓝 (∫ (x : Fin 5 → Space), …))
  refine tendsto_integral_of_dominated_convergence (fun x => 2 * kinetic m ψ x +
      (∑ a, ∑ _k : Fin 3, 2 * C ^ 2 / (2 * m a)) * ψ x ^ 2 + ‖potential q x * ψ x ^ 2‖) (fun n => ?_)
    (((i1.const_mul _).add (i0.const_mul _)).add i2.norm) (fun n => ae_of_all _ fun x => norm_add_le_of_le ?_ ?_)
    (ae_of_all _ fun x => tendsto_nhds_of_eventually_eq <|
      (near x).mono fun n hn => by simp only [kinetic, hn.eq_of_nhds, hn.fderiv_eq])
  --> n : ℕ  ⊢ AEStronglyMeasurable (fun x => kinetic m (φ n) x + potential q x * φ n x ^ 2) volume
  · have h1 := (hφ n).continuous
    --> h1 : Continuous (φ n)
    have h2 := (hφ n).continuous_fderiv (by simp)
    --> h2 : Continuous (fderiv ℝ (φ n))
    have h3 : Continuous (kinetic m (φ n)) := by unfold kinetic; /-> ⊢ Continuous fun x => ∑ i, ∑ k, (fderiv ℝ (φ n) x) (Pi.single i (EuclideanSpace.single k 1)) ^ 2 / (2 * m i) -/ fun_prop
    have h4 : Measurable fun x : Conf => potential q x := by unfold potential; /-> ⊢ Measurable fun x => ∑ i, ∑ j < i, q i * q j / ‖x i - x j‖ -/ fun_prop
    exact (h3.measurable.add (h4.mul (h1.measurable.pow_const 2))).aestronglyMeasurable
  --> n : ℕ;  x : Fin 5 → Space
  --> ⊢ ‖kinetic m (φ n) x‖ ≤ 2 * kinetic m ψ x + (∑ a, ∑ _k, 2 * C ^ 2 / (2 * m a)) * ψ x ^ 2
  · refine (Real.norm_of_nonneg ?_).trans_le (kin n x)
    --> ⊢ 0 ≤ kinetic m (φ n) x
    exact sum_nonneg fun a _ => sum_nonneg fun _ _ => by have := hm a; /-> a : Fin 5;  x✝² : a ∈ univ;  x✝¹ : Fin 3;  x✝ : x✝¹ ∈ univ;  this : 0 < m a  ⊢ 0 ≤ (fderiv ℝ (φ n) x) (Pi.single a (EuclideanSpace.single x✝¹ 1)) ^ 2 / (2 * m a) -/ positivity
  --> n : ℕ;  x : Fin 5 → Space  ⊢ ‖potential q x * φ n x ^ 2‖ ≤ ‖potential q x * ψ x ^ 2‖
  · rw [norm_mul, norm_mul (potential q x)]; /-> ⊢ ‖potential q x‖ * ‖φ n x ^ 2‖ ≤ ‖potential q x‖ * ‖ψ x ^ 2‖ -/ exact mul_le_mul_of_nonneg_left (cut n x) (norm_nonneg _)

def Has (f : Conf → ℝ) (r : ℝ) : Prop := Integrable f ∧ ∫ x, f x = r
lemma Has.congr {f g r s} (h : Has f r) (a : ∀ x, f x = g x) (b : r = s) : Has g s := funext a ▸ b ▸ h
lemma Has.mul {f r} (h : Has f r) (c : ℝ) : Has (fun x => c * f x) (c * r) :=
  ⟨h.1.const_mul c, by rw [integral_const_mul, h.2]⟩
lemma Has.add {f g r s} (h : Has f r) (k : Has g s) : Has (fun x => f x + g x) (r + s) :=
  ⟨h.1.add k.1, by rw [integral_add h.1 k.1, h.2, k.2]⟩
lemma Has.sum {ι} (s : Finset ι) {f : ι → Conf → ℝ} {r : ι → ℝ} (h : ∀ i ∈ s, Has (f i) (r i)) :
    Has (fun x => ∑ i ∈ s, f i x) (∑ i ∈ s, r i) := …  -- left out, as it's much like another proof

abbrev Mat := Matrix (Fin 5) (Fin 5) ℝ
def coords : Conf ≃ₗ[ℝ] Fin 3 → Fin 5 → ℝ where
  toFun x k a := x a k
  invFun y a := WithLp.toLp 2 fun k => y k a
  map_add' _ _ := rfl
  map_smul' _ _ := rfl
lemma coords_apply (x : Conf) (k a) : coords x k a = x a k := rfl
def act (T : Mat) : Conf →ₗ[ℝ] Conf :=
  coords.symm.toLinearMap ∘ₗ (LinearMap.pi fun k => (Matrix.toLin' T).comp (LinearMap.proj k)) ∘ₗ coords.symm.symm.toLinearMap
lemma coords_act (T x k) : coords (act T x) k = T *ᵥ coords x k := rfl
def comb (u : Fin 5 → ℝ) (x : Conf) : Space := WithLp.toLp 2 fun k => u ⬝ᵥ coords x k
def gauss (B : Mat) (x : Conf) : ℝ := Real.exp (-∑ k, coords x k ⬝ᵥ B *ᵥ coords x k)

lemma integral_act {T : Mat} (h : T.det ≠ 0) (f : Conf → ℝ) : ∫ x, f x = |T.det| ^ 3 * ∫ x, f (act T x) := by
  have d : LinearMap.det (act T) = T.det ^ 3 := by rw [act, LinearMap.det_conj, LinearMap.det_pi]; /-> ⊢ ∏ i, LinearMap.det (toLin' T) = det T ^ 3 -/ simp
  have d0 : LinearMap.det (act T) ≠ 0 := d ▸ pow_ne_zero _ h
  have e : MeasurableEmbedding (act T) := ((act T).equivOfDetNeZero d0).toContinuousLinearEquiv.toHomeomorph.measurableEmbedding
  rw [← e.integral_map, Measure.map_linearMap_addHaar_eq_smul_addHaar _ d0, integral_smul_measure,
    ENNReal.toReal_ofReal (abs_nonneg _), d, abs_inv, abs_pow, smul_eq_mul, mul_inv_cancel_left₀ (by positivity)]

/-- Coordinates in which `B` is the identity, and `u` is the first axis. -/
lemma whiten {B : Mat} (hB : B.PosDef) {u : Fin 5 → ℝ} (hu : u ≠ 0) :
    ∃ T : Mat, Tᵀ * B * T = 1 ∧ u ᵥ* T = Pi.single 0 √(u ⬝ᵥ B⁻¹ *ᵥ u) := by
  obtain ⟨R, hR⟩ : ∃ R : Mat, B⁻¹ = Rᵀ * R := by
    open scoped MatrixOrder in exact CStarAlgebra.nonneg_iff_eq_star_mul_self.1 hB.inv.posSemidef.nonneg
  have p : 0 < u ⬝ᵥ B⁻¹ *ᵥ u := hB.inv.dotProduct_mulVec_pos hu
  set v : EuclideanSpace ℝ (Fin 5) := WithLp.toLp 2 (R *ᵥ u) with hv
  have nv : ‖v‖ = √(u ⬝ᵥ B⁻¹ *ᵥ u) := by
    rw [EuclideanSpace.norm_eq, hR, ← mulVec_mulVec, dotProduct_mulVec, vecMul_transpose]
    --> ⊢ √(∑ i, ‖v.ofLp i‖ ^ 2) = √(R *ᵥ u ⬝ᵥ R *ᵥ u)
    simp [hv, dotProduct, sq]
  have v0 : ‖v‖ ≠ 0 := nv ▸ (Real.sqrt_pos.2 p).ne'
  obtain ⟨b, hb⟩ := Orthonormal.exists_orthonormalBasis_extension_of_card_eq (𝕜 := ℝ) (ι := Fin 5) (by simp)
    (v := fun _ => ‖v‖⁻¹ • v) (s := {0}) (by simp [norm_smul, v0])
  --> b : OrthonormalBasis (Fin 5) ℝ (EuclideanSpace ℝ (Fin 5));  hb : ∀ i ∈ {0}, b i = ‖v‖⁻¹ • v
  let O : Mat := .of fun i j => b i j
  have hO : O * Oᵀ = 1 := by
    ext i j
    --> i j : Fin 5  ⊢ (O * Oᵀ) i j = 1 i j
    simpa [O, Matrix.mul_apply, PiLp.inner_apply, Matrix.one_apply, mul_comm] using orthonormal_iff_ite.1 b.orthonormal i j
  refine ⟨(O * R)ᵀ, ?_, ?_⟩
  --> ⊢ (O * R)ᵀᵀ * B * (O * R)ᵀ = 1
  · rw [mul_eq_one_comm, transpose_transpose, transpose_mul, ← mul_assoc, mul_assoc Rᵀ, ← mul_assoc Oᵀ,
      mul_eq_one_comm.1 hO, one_mul, ← hR, nonsing_inv_mul _ hB.det_pos.ne'.isUnit]
  --> ⊢ u ᵥ* (O * R)ᵀ = Pi.single 0 √(u ⬝ᵥ B⁻¹ *ᵥ u)
  have : R *ᵥ u = Oᵀ *ᵥ Pi.single 0 ‖v‖ := by
    ext i; simp [O, hb 0 rfl]; field_simp; /-> i : Fin 5  ⊢ (R *ᵥ u) i = v.ofLp i -/ rfl
  rw [vecMul_transpose, ← mulVec_mulVec, this, mulVec_mulVec, hO, one_mulVec, nv]

def mom (p : ℝ) : ℝ := ∫ y : Space, ‖y‖ ^ p * Real.exp (-‖y‖ ^ 2)
lemma mom_eq {p : ℝ} (hp : -3 < p) : mom p = 3 * volume.real (Metric.ball (0 : Space) 1) / 2 * Real.Gamma ((p + 3) / 2) := by
  rw [mom, integral_fun_norm_addHaar volume fun r => r ^ p * Real.exp (-r ^ 2),
    setIntegral_congr_fun measurableSet_Ioi (g := fun r : ℝ => r ^ (p + 2) * Real.exp (-r ^ (2 : ℝ))) fun r hr => by
      --> r : ℝ;  hr : r ∈ Set.Ioi 0
      --> ⊢ r ^ (Module.finrank ℝ Space - 1) • (r ^ p * Real.exp (-r ^ 2)) = (fun r => r ^ (p + 2) * Real.exp (-r ^ 2)) r
      simp [Real.rpow_add hr]; ring, integral_rpow_mul_exp_neg_rpow two_pos (by linarith)]
  --> ⊢ Module.finrank ℝ Space • volume.real (Metric.ball 0 1) • (1 / 2 * Real.Gamma ((p + 2 + 1) / 2)) = …
  simp; /-> ⊢ 3 * (volume.real (Metric.ball 0 1) * (2⁻¹ * Real.Gamma ((p + 2 + 1) / 2))) = … -/ ring_nf
lemma mom_pos {p : ℝ} (hp : -3 < p) : 0 < mom p := by
  have h1 : 0 < volume.real (Metric.ball (0 : Space) 1) :=
    ENNReal.toReal_pos (Metric.measure_ball_pos _ _ one_pos).ne' measure_ball_lt_top.ne
  have h2 := Real.Gamma_pos_of_pos (s := (p + 3) / 2) (by linarith)
  --> h2 : 0 < Real.Gamma ((p + 3) / 2)
  rw [mom_eq hp]; /-> ⊢ 0 < 3 * volume.real (Metric.ball 0 1) / 2 * Real.Gamma ((p + 3) / 2) -/ positivity
lemma mom_two : mom 2 = 3 / 2 * mom 0 := by
  rw [mom_eq (by norm_num), mom_eq (by norm_num), show ((2 + 3) / 2 : ℝ) = (0 + 3) / 2 + 1 by norm_num,
    Real.Gamma_add_one (by norm_num)]; /-> ⊢ 3 * volume.real (Metric.ball 0 1) / 2 * ((0 + 3) / 2 * Real.Gamma ((0 + 3) / 2)) = 3 / 2 * (3 * volume.real (Metric.ball 0 1) / 2 * Real.Gamma ((0 + 3) / 2)) -/ ring
lemma mom_inv : mom (-1) = 2 / √Real.pi * mom 0 := by
  rw [mom_eq (by norm_num), mom_eq (by norm_num), show ((0 + 3) / 2 : ℝ) = 1 / 2 + 1 by norm_num,
    Real.Gamma_add_one (by norm_num), Real.Gamma_one_half_eq, show ((-1 + 3) / 2 : ℝ) = 1 by norm_num, Real.Gamma_one]
  --> ⊢ 3 * volume.real (Metric.ball 0 1) / 2 * 1 = 2 / √Real.pi * (3 * volume.real (Metric.ball 0 1) / 2 * (1 / 2 * √Real.pi))
  field_simp

def toRel : Mat := !![1, 0, 0, 0, 0; -1, 1, 0, 0, 0; -1, 0, 1, 0, 0; -1, 0, 0, 1, 0; -1, 0, 0, 0, 1]
def size (B : Mat) : ℝ := mom 0 ^ 5 / √B.det ^ 3

lemma has_rpow {B : Mat} (hB : B.PosDef) {u : Fin 5 → ℝ} (hu : u ≠ 0) {p : ℝ} (hp : -3 < p) :
    Has (fun x => ‖comb u (act toRel x)‖ ^ p * gauss B (act toRel x)) (√(u ⬝ᵥ B⁻¹ *ᵥ u) ^ p * (mom p / mom 0) * size B) := by
  have p0 : 0 < u ⬝ᵥ B⁻¹ *ᵥ u := hB.inv.dotProduct_mulVec_pos hu
  have p1 := mom_pos hp
  --> p1 : 0 < mom p
  have p2 := mom_pos (p := 0) (by norm_num)
  --> p2 : 0 < mom 0
  have p3 := hB.det_pos
  --> p3 : 0 < det B
  refine (and_iff_right_of_imp fun h => .of_integral_ne_zero (by rw [h, size]; positivity)).2 ?_
  --> ⊢ ∫ (x : Conf), … x = … * size B
  obtain ⟨T, h1, h2⟩ := whiten hB hu
  --> T : Mat;  h1 : Tᵀ * B * T = 1;  h2 : u ᵥ* T = Pi.single 0 √(u ⬝ᵥ B⁻¹ *ᵥ u)
  have d : |T.det| = (√B.det)⁻¹ := by
    have := congrArg det h1
    --> this : (Tᵀ * B * T).det = det 1
    simp only [det_mul, det_transpose, det_one] at this
    --> this : det T * det B * det T = 1
    rw [← Real.sqrt_sq_eq_abs, ← Real.sqrt_inv]; congr 1; field_simp; /-> ⊢ det T ^ 2 * det B = 1 -/ linarith
  have r : toRel.det = 1 := by simp [toRel, det_succ_row_zero, Fin.sum_univ_succ]
  have e := integral_act (T := toRel) (by simp [r]) fun y => ‖comb u y‖ ^ p * gauss B y
  --> e : ∫ (x : Conf), ‖comb u x‖ ^ p * gauss B x = |det toRel| ^ 3 * ∫ (x : Conf), ‖comb u ((act toRel) x)‖ ^ p * gauss B ((act toRel) x)
  rw [r, abs_one, one_pow, one_mul] at e
  --> e : ∫ (x : Conf), ‖comb u x‖ ^ p * gauss B x = ∫ (x : Conf), ‖comb u ((act toRel) x)‖ ^ p * gauss B ((act toRel) x)
  have k (x : Conf) : ‖comb u (act T x)‖ ^ p * gauss B (act T x) =
      √(u ⬝ᵥ B⁻¹ *ᵥ u) ^ p * ∏ a, ‖x a‖ ^ (if a = 0 then p else 0) * Real.exp (-‖x a‖ ^ 2) := by
    have k1 : comb u (act T x) = √(u ⬝ᵥ B⁻¹ *ᵥ u) • x 0 := by
      ext k; simp only [comb, coords_act]; rw [dotProduct_mulVec, h2, single_dotProduct]; /-> k : Fin 3  ⊢ √(u ⬝ᵥ B⁻¹ *ᵥ u) * coords x k 0 = (√(u ⬝ᵥ B⁻¹ *ᵥ u) • x 0).ofLp k -/ rfl
    have k2 (y : Fin 5 → ℝ) : T *ᵥ y ⬝ᵥ B *ᵥ T *ᵥ y = y ⬝ᵥ y := by
      nth_rw 1 [← vecMul_transpose]; /-> ⊢ y ᵥ* Tᵀ ⬝ᵥ B *ᵥ T *ᵥ y = y ⬝ᵥ y -/ rw [← dotProduct_mulVec, mulVec_mulVec, mulVec_mulVec, h1, one_mulVec]
    rw [k1, norm_smul, Real.mul_rpow (norm_nonneg _) (norm_nonneg _), Real.norm_of_nonneg (Real.sqrt_nonneg _),
      prod_mul_distrib, ← Real.exp_sum, mul_assoc, gauss]
    --> ⊢ √(u ⬝ᵥ B⁻¹ *ᵥ u) ^ p * (‖x 0‖ ^ p * Real.exp (-∑ k, coords ((act T) x) k ⬝ᵥ B *ᵥ coords ((act T) x) k)) = √(u ⬝ᵥ B⁻¹ *ᵥ u) ^ p * ((∏ x_1, ‖x x_1‖ ^ if x_1 = 0 then p else 0) * Real.exp (∑ x_1, -‖x x_1‖ ^ 2))
    congr 2
    --> ⊢ ‖x 0‖ ^ p = ∏ x_1, ‖x x_1‖ ^ if x_1 = 0 then p else 0
    · simp
    --> ⊢ Real.exp (-∑ k, coords ((act T) x) k ⬝ᵥ B *ᵥ coords ((act T) x) k) = Real.exp (∑ x_1, -‖x x_1‖ ^ 2)
    simp only [coords_act, k2]
    --> ⊢ Real.exp (-∑ k, coords x k ⬝ᵥ coords x k) = Real.exp (∑ x_1, -‖x x_1‖ ^ 2)
    simp only [dotProduct, EuclideanSpace.norm_sq_eq, sum_neg_distrib, Real.norm_eq_abs, sq_abs]
    --> ⊢ Real.exp (-∑ k, ∑ i, coords x k i * coords x k i) = Real.exp (-∑ x_1, ∑ x_2, (x x_1).ofLp x_2 ^ 2)
    rw [sum_comm]; simp only [sq]; /-> ⊢ Real.exp (-∑ y, ∑ x_1, coords x x_1 y * coords x x_1 y) = Real.exp (-∑ x_1, ∑ x_2, (x x_1).ofLp x_2 * (x x_1).ofLp x_2) -/ rfl
  rw [← e, integral_act (T := T) (abs_pos.1 (by rw [d]; /-> ⊢ 0 < (√(det B))⁻¹ -/ positivity))]
  --> ⊢ |det T| ^ 3 * ∫ (x : Conf), ‖comb u ((act T) x)‖ ^ p * gauss B ((act T) x) = …
  simp only [k]
  --> ⊢ |det T| ^ 3 * ∫ (x : Conf), √(u ⬝ᵥ B⁻¹ *ᵥ u) ^ p * ∏ a, (‖x a‖ ^ if a = 0 then p else 0) * Real.exp (-‖x a‖ ^ 2) = …
  rw [integral_const_mul, integral_fintype_prod_volume_eq_prod
    fun (a : Fin 5) (y : Space) => ‖y‖ ^ (if a = 0 then p else 0) * Real.exp (-‖y‖ ^ 2), d, size]
  --> ⊢ (√(det B))⁻¹ ^ 3 * (√(u ⬝ᵥ B⁻¹ *ᵥ u) ^ p * ∏ i, ∫ (x : Space), (‖x‖ ^ if i = 0 then p else 0) * Real.exp (-‖x‖ ^ 2)) = … * (mom 0 ^ 5 / √(det B) ^ 3)
  change _ * (_ * ∏ a : Fin 5, mom (if a = 0 then p else 0)) = _
  --> ⊢ (√(det B))⁻¹ ^ 3 * (√(u ⬝ᵥ B⁻¹ *ᵥ u) ^ p * ∏ a, mom (if a = 0 then p else 0)) = …
  simp [Fin.prod_univ_five]; /-> ⊢ (√(det B) ^ 3)⁻¹ * (√(u ⬝ᵥ B⁻¹ *ᵥ u) ^ p * (mom p * mom 0 * mom 0 * mom 0 * mom 0)) = … -/ field_simp

lemma has_one {B : Mat} (hB : B.PosDef) : Has (fun x => gauss B (act toRel x)) (size B) := by
  simpa [(mom_pos (p := 0) (by norm_num)).ne'] using has_rpow hB one_ne_zero (p := 0) (by norm_num)
lemma has_inv {B : Mat} (hB : B.PosDef) {u : Fin 5 → ℝ} (hu : u ≠ 0) :
    Has (fun x => ‖comb u (act toRel x)‖⁻¹ * gauss B (act toRel x)) ((√(u ⬝ᵥ B⁻¹ *ᵥ u))⁻¹ * (2 / √Real.pi) * size B) := by
  simpa [(mom_pos (p := 0) (by norm_num)).ne', mom_inv, Real.rpow_neg_one] using has_rpow hB hu (p := -1) (by norm_num)
lemma has_dot {B : Mat} (hB : B.PosDef) (u v : Fin 5 → ℝ) :
    Has (fun x => (∑ k, (u ⬝ᵥ coords (act toRel x) k) * (v ⬝ᵥ coords (act toRel x) k)) * gauss B (act toRel x))
      (3 / 2 * (u ⬝ᵥ B⁻¹ *ᵥ v) * size B) := by
  have h (u : Fin 5 → ℝ) : Has (fun x => (∑ k, (u ⬝ᵥ coords (act toRel x) k) ^ 2) * gauss B (act toRel x))
      ((u ⬝ᵥ B⁻¹ *ᵥ u) * (3 / 2) * size B) := by
    by_cases hu : u = 0
    --> hu : u = 0
    · simp [hu, Has]
    --> hu : ¬u = 0
    have p0 : 0 < u ⬝ᵥ B⁻¹ *ᵥ u := hB.inv.dotProduct_mulVec_pos hu
    simpa [(mom_pos (p := 0) (by norm_num)).ne', mom_two, p0.le, EuclideanSpace.norm_sq_eq, comb]
      using has_rpow hB hu (p := 2) (by norm_num)
  have s : v ⬝ᵥ B⁻¹ *ᵥ u = u ⬝ᵥ B⁻¹ *ᵥ v := by
    rw [dotProduct_mulVec, ← mulVec_transpose, show B⁻¹ᵀ = B⁻¹ from hB.inv.1, dotProduct_comm]
  refine (((h (u + v)).mul (1 / 4)).add ((h (u - v)).mul (-1 / 4))).congr (fun x => ?_) ?_
  --> x : Conf
  --> ⊢ 1 / 4 * ((∑ k, ((u + v) ⬝ᵥ coords ((act toRel) x) k) ^ 2) * gauss B ((act toRel) x)) + -1 / 4 * ((∑ k, ((u - v) ⬝ᵥ coords ((act toRel) x) k) ^ 2) * gauss B ((act toRel) x)) = …
  · simp only [add_dotProduct, sub_dotProduct, Fin.sum_univ_three]; ring
  --> ⊢ 1 / 4 * ((u + v) ⬝ᵥ B⁻¹ *ᵥ (u + v) * (3 / 2) * size B) + -1 / 4 * ((u - v) ⬝ᵥ B⁻¹ *ᵥ (u - v) * (3 / 2) * size B) = 3 / 2 * u ⬝ᵥ B⁻¹ *ᵥ v * size B
  · simp only [add_dotProduct, sub_dotProduct, mulVec_add, mulVec_sub, dotProduct_add, dotProduct_sub, s]; /-> ⊢ 1 / 4 * ((u ⬝ᵥ B⁻¹ *ᵥ u + u ⬝ᵥ B⁻¹ *ᵥ v + (u ⬝ᵥ B⁻¹ *ᵥ v + v ⬝ᵥ B⁻¹ *ᵥ v)) * (3 / 2) * size B) + -1 / 4 * ((u ⬝ᵥ B⁻¹ *ᵥ u - u ⬝ᵥ B⁻¹ *ᵥ v - (u ⬝ᵥ B⁻¹ *ᵥ v - v ⬝ᵥ B⁻¹ *ᵥ v)) * (3 / 2) * size B) = 3 / 2 * u ⬝ᵥ B⁻¹ *ᵥ v * size B -/ ring

lemma gauss_add (A B x) : gauss (A + B) x = gauss A x * gauss B x := by
  simp only [gauss, ← Real.exp_add, add_mulVec, dotProduct_add, sum_add_distrib, neg_add]
lemma gauss_smooth (A) : ContDiff ℝ (⊤ : ℕ∞) fun x => gauss A (act toRel x) := by
  refine ContDiff.comp (g := gauss A) ?_ (act toRel).toContinuousLinearMap.contDiff
  --> ⊢ ContDiff ℝ (↑⊤) (gauss A)
  show ContDiff ℝ _ fun x : Conf => Real.exp (-∑ k, ∑ a, x a k * ∑ b, A a b * x b k)
  --> ⊢ ContDiff ℝ ↑⊤ fun x => Real.exp (-∑ k, ∑ a, (x a).ofLp k * ∑ b, A a b * (x b).ofLp k)
  fun_prop
lemma gauss_deriv {A : Mat} (hA : Aᵀ = A) (x : Conf) (a k) :
    fderiv ℝ (fun x => gauss A (act toRel x)) x (Pi.single a (EuclideanSpace.single k 1)) =
      -2 * ((toRelᵀ * A) a ⬝ᵥ coords (act toRel x) k) * gauss A (act toRel x) := by
  set v : Conf := Pi.single a (EuclideanSpace.single k 1) with hv
  --> ⊢ (fderiv ℝ (fun x => gauss A ((act toRel) x)) x) v = -2 * (toRelᵀ * A) a ⬝ᵥ coords ((act toRel) x) k * gauss A ((act toRel) x)
  have c (j : Fin 3) : coords (act toRel v) j = if j = k then toRelᵀ a else 0 := by
    have : coords v j = Pi.single a (if j = k then 1 else 0) := by
      ext b; /-> b : Fin 5  ⊢ coords v j b = Pi.single a (if j = k then 1 else 0) b -/ by_cases h : b = a <;> simp [coords_apply, hv, h]
    rw [coords_act, this]; ext b; /-> b : Fin 5  ⊢ (toRel *ᵥ Pi.single a (if j = k then 1 else 0)) b = (if j = k then toRelᵀ a else 0) b -/ split_ifs <;> simp
  have s (u y : Fin 5 → ℝ) : y ⬝ᵥ A *ᵥ u = u ⬝ᵥ A *ᵥ y := by rw [dotProduct_mulVec, ← mulVec_transpose, hA, dotProduct_comm]
  have e (t : ℝ) : gauss A (act toRel (x + t • v)) = gauss A (act toRel x) *
      Real.exp (t * (-2 * ((toRelᵀ * A) a ⬝ᵥ coords (act toRel x) k) - t * (toRelᵀ a ⬝ᵥ A *ᵥ toRelᵀ a))) := by
    rw [show (toRelᵀ * A) a = toRelᵀ a ᵥ* A from rfl, ← dotProduct_mulVec]
    --> ⊢ gauss A ((act toRel) (x + t • v)) = gauss A ((act toRel) x) * Real.exp (t * (-2 * toRelᵀ a ⬝ᵥ A *ᵥ coords ((act toRel) x) k - t * toRelᵀ a ⬝ᵥ A *ᵥ toRelᵀ a))
    simp only [gauss, ← Real.exp_add, map_add, map_smul, Pi.add_apply, Pi.smul_apply, c, Real.exp_eq_exp]
    --> ⊢ -∑ x_1, (coords ((act toRel) x) x_1 + t • if x_1 = k then toRelᵀ a else 0) ⬝ᵥ A *ᵥ (coords ((act toRel) x) x_1 + t • if x_1 = k then toRelᵀ a else 0) = -∑ k, coords ((act toRel) x) k ⬝ᵥ A *ᵥ coords ((act toRel) x) k + t * …
    generalize toRelᵀ a = u
    --> u : Fin 5 → ℝ
    --> ⊢ -∑ x_1, (coords ((act toRel) x) x_1 + t • if x_1 = k then u else 0) ⬝ᵥ A *ᵥ (coords ((act toRel) x) x_1 + t • if x_1 = k then u else 0) = … + t * (-2 * u ⬝ᵥ A *ᵥ coords ((act toRel) x) k - t * u ⬝ᵥ A *ᵥ u)
    fin_cases k <;> simp [Fin.sum_univ_three, mulVec_add, mulVec_smul, s u (coords _ _)] <;> ring
  refine (((gauss_smooth A).differentiable (by simp) x).hasFDerivAt.hasLineDerivAt v).unique ?_
  --> ⊢ HasLineDerivAt ℝ (fun x => gauss A ((act toRel) x)) (… * gauss A ((act toRel) x)) x v
  simp only [HasLineDerivAt, e]
  --> ⊢ HasDerivAt (fun t => gauss A ((act toRel) x) * Real.exp (t * (… - t * toRelᵀ a ⬝ᵥ A *ᵥ toRelᵀ a))) (-2 * (toRelᵀ * A) a ⬝ᵥ coords ((act toRel) x) k * gauss A ((act toRel) x)) 0
  refine ((((hasDerivAt_id (0 : ℝ)).mul ((hasDerivAt_mul_const _).const_sub _)).exp).const_mul _).congr_deriv ?_
  --> ⊢ gauss A ((act toRel) x) * (Real.exp ((id * fun x_1 => … - x_1 * toRelᵀ a ⬝ᵥ A *ᵥ toRelᵀ a) 0) * (1 * (… - 0 * toRelᵀ a ⬝ᵥ A *ᵥ toRelᵀ a) + id 0 * -(toRelᵀ a ⬝ᵥ A *ᵥ toRelᵀ a))) = -2 * (toRelᵀ * A) a ⬝ᵥ coords ((act toRel) x) k * gauss A ((act toRel) x)
  simp; /-> ⊢ gauss A ((act toRel) x) * (2 * …) = 2 * … * gauss A ((act toRel) x) -/ ring

def emb (e : ℝ) (A : ℕ → ℕ → ℝ) : Mat :=
  !![e, 0, 0, 0, 0; 0, A 0 0, A 0 1, A 0 2, A 0 3; 0, A 1 0, A 1 1, A 1 2, A 1 3; 0, A 2 0, A 2 1, A 2 2, A 2 3;
    0, A 3 0, A 3 1, A 3 2, A 3 3]
def minor4 (B : ℕ → ℕ → ℝ) (i j : ℕ) : ℝ :=
  det3 (B (skip i 0) (skip j 0)) (B (skip i 0) (skip j 1)) (B (skip i 0) (skip j 2)) (B (skip i 1) (skip j 0))
    (B (skip i 1) (skip j 1)) (B (skip i 1) (skip j 2)) (B (skip i 2) (skip j 0)) (B (skip i 2) (skip j 1)) (B (skip i 2) (skip j 2))
def det4 (B : ℕ → ℕ → ℝ) : ℝ := B 0 0 * minor4 B 0 0 - B 0 1 * minor4 B 0 1 + B 0 2 * minor4 B 0 2 - B 0 3 * minor4 B 0 3
def inv4 (B : ℕ → ℕ → ℝ) (i j : ℕ) : ℝ :=
  if i = 0 ∨ j = 0 then 0 else (if (i + j) % 2 = 0 then minor4 B (j - 1) (i - 1) else -minor4 B (j - 1) (i - 1)) / det4 B
lemma emb_det (e B) : (emb e B).det = e * det4 B := by
  simp [emb, det_succ_row_zero, Fin.sum_univ_succ, Fin.succAbove, det4, minor4, det3, skip, -mul_eq_mul_left_iff]; ring
lemma emb_inv {e B} (h : (emb e B).det ≠ 0) : (emb e B)⁻¹ = emb e⁻¹ fun i j => inv4 B (i + 1) (j + 1) := by
  rw [emb_det, mul_ne_zero_iff] at h
  --> h : e ≠ 0 ∧ det4 B ≠ 0
  obtain ⟨h1, h2⟩ := h
  --> h1 : e ≠ 0;  h2 : det4 B ≠ 0
  refine inv_eq_right_inv ?_
  --> ⊢ (emb e B * emb e⁻¹ fun i j => inv4 B (i + 1) (j + 1)) = 1
  ext i j
  --> i j : Fin 5  ⊢ (emb e B * emb e⁻¹ fun i j => inv4 B (i + 1) (j + 1)) i j = 1 i j
  fin_cases i <;> fin_cases j <;> simp [emb, Matrix.mul_apply, Fin.sum_univ_five, inv4, h1] <;> field_simp <;>
    simp [det4, minor4, det3, skip] <;> ring

def term (k : ℕ) : Mat := emb eps (AA k)
lemma eps_pos : 0 < eps := by norm_num [eps]
lemma term_symm (k) : (term k)ᵀ = term k := by
  have (i j : ℕ) : AA k i j = AA k j i := by simp only [AA, packed, max_comm, min_comm]
  ext i j; /-> i j : Fin 5  ⊢ (term k)ᵀ i j = term k i j -/ fin_cases i <;> fin_cases j <;> first | rfl | exact this _ _
lemma term_pos (F : Facts) {k} (hk : k < count) : (term k).PosDef := by
  refine .of_dotProduct_mulVec_pos (term_symm k) fun x hx => ?_
  --> x : Fin 5 → ℝ;  hx : x ≠ 0  ⊢ 0 < star x ⬝ᵥ term k *ᵥ x
  have h1 := F.2.2.2.2.2.2.2.2.2.2.2.2.1 k hk fun i => x (pick (i + 1))
  --> h1 : 0 ≤ ∑ i ∈ range 4, ∑ j ∈ range 4, x (pick (i + 1)) * (fun i j => AA k i j - if i = j then eps else 0) i j * x (pick (j + 1))
  have h2 := mul_pos eps_pos (dotProduct_star_self_pos_iff.2 hx)
  --> h2 : 0 < eps * star x ⬝ᵥ x
  simp [sum_range_succ, pick, term, emb, dotProduct, mulVec, Fin.sum_univ_five] at h1 h2 ⊢
  --> h1 : 0 ≤ x 1 * (AA k 0 0 - eps) * x 1 + x 1 * AA k 0 1 * x 2 + x 1 * AA k 0 2 * x 3 + x 1 * AA k 0 3 * x 4 + (x 2 * AA k 1 0 * x 1 + x 2 * (AA k 1 1 - eps) * x 2 + x 2 * AA k 1 2 * x 3 + x 2 * AA k 1 3 * x 4) + (x 3 * AA k 2 0 * x 1 + x 3 * AA k 2 1 * x 2 + x 3 * (AA k 2 2 - eps) * x 3 + x 3 * AA k 2 3 * x 4) + (x 4 * AA k 3 0 * x 1 + x 4 * AA k 3 1 * x 2 + x 4 * AA k 3 2 * x 3 + x 4 * (AA k 3 3 - eps) * x 4)
  --> h2 : 0 < eps * (x 0 * x 0 + x 1 * x 1 + x 2 * x 2 + x 3 * x 3 + x 4 * x 4)
  --> ⊢ 0 < x 0 * (eps * x 0) + x 1 * (AA k 0 0 * x 1 + AA k 0 1 * x 2 + AA k 0 2 * x 3 + AA k 0 3 * x 4) + x 2 * (AA k 1 0 * x 1 + AA k 1 1 * x 2 + AA k 1 2 * x 3 + AA k 1 3 * x 4) + x 3 * (AA k 2 0 * x 1 + AA k 2 1 * x 2 + AA k 2 2 * x 3 + AA k 2 3 * x 4) + x 4 * (AA k 3 0 * x 1 + AA k 3 1 * x 2 + AA k 3 2 * x 3 + AA k 3 3 * x 4)
  linarith

def wave (k : ℕ) (x : Conf) : ℝ := gauss (term k) (act toRel x)
def kin2 (k l : ℕ) (x : Conf) : ℝ := ∑ a, ∑ j, fderiv ℝ (wave k) x (Pi.single a (EuclideanSpace.single j 1)) *
  fderiv ℝ (wave l) x (Pi.single a (EuclideanSpace.single j 1)) / (2 * ![mass, 1, 1, 1, 1] a)

lemma elements (F : Facts) (hm : 0 < mass) {k l} (hk : k < count) (hl : l < count) : ∃ S T V : ℝ,
    Has (fun x => wave k x * wave l x) S ∧ Has (kin2 k l) T ∧
    Has (fun x => potential ![charge, -1, -1, 1, 1] x * (wave k x * wave l x)) V ∧
    T + V - upper * S = mom 0 ^ 5 / √(2 * eps) ^ 3 * element k l := by
  have hB := (term_pos F hk).add (term_pos F hl)
  --> hB : (term k + term l).PosDef
  have e0 := eps_pos
  --> e0 : 0 < eps
  let B (i j : ℕ) : ℝ := AA k i j + AA l i j
  have eB : term k + term l = emb (2 * eps) B := by simp [term, emb, B, two_mul]
  let u (e : ℕ) (a : Fin 5) : ℝ := if a = 0 then 0 else inc a e
  have u0 {e} (he : e < 10) : u e ≠ 0 := fun h => by
    --> e : ℕ;  he : e < 10;  h : u e = 0  ⊢ False
    have := congrFun h (pick (head e))
    --> this : u e (pick (head e)) = 0 (pick (head e))
    interval_cases e <;> simp [u, pick, inc, head, tail] at this
  have u1 {e} (he : e < 10) (x : Conf) : comb (u e) (act toRel x) = rel x e := by
    ext j
    --> j : Fin 3  ⊢ (comb (u e) ((act toRel) x)).ofLp j = (rel x e).ofLp j
    simp only [comb, coords_act]
    --> ⊢ u e ⬝ᵥ toRel *ᵥ coords x j = (rel x e).ofLp j
    interval_cases e <;> simp [u, pick, inc, head, tail, rel, toRel, coords_apply, dotProduct, mulVec, Fin.sum_univ_five] <;> ring
  refine ⟨_, _, _, (has_one hB).congr (fun x => gauss_add _ _ _) rfl,
    (Has.sum univ fun a _ => (has_dot hB ((toRelᵀ * term k) a) ((toRelᵀ * term l) a)).mul (2 / ![mass, 1, 1, 1, 1] a)).congr (fun x => ?_) rfl,
    (Has.sum (range 10) fun e he => (has_inv hB (u0 (mem_range.1 he))).mul (chg (head e) * chg (tail e))).congr (fun x => ?_) rfl, ?_⟩
  --> x : Conf
  --> ⊢ ∑ i, 2 / ![mass, 1, 1, 1, 1] i * ((∑ k_1, (toRelᵀ * term k) i ⬝ᵥ coords ((act toRel) x) k_1 * (toRelᵀ * term l) i ⬝ᵥ coords ((act toRel) x) k_1) * gauss (term k + term l) ((act toRel) x)) = kin2 k l x
  · unfold kin2 wave
    --> ⊢ … = ∑ a, ∑ j, (fderiv ℝ (fun x => gauss (term k) ((act toRel) x)) x) (Pi.single a (EuclideanSpace.single j 1)) * (fderiv ℝ (fun x => gauss (term l) ((act toRel) x)) x) (Pi.single a (EuclideanSpace.single j 1)) / (2 * ![mass, 1, 1, 1, 1] a)
    simp only [gauss_deriv (term_symm _), gauss_add, Finset.mul_sum, Finset.sum_mul]
    exact sum_congr rfl fun _ _ => sum_congr rfl fun _ _ => by ring
  --> x : Conf
  --> ⊢ ∑ i ∈ range 10, chg (head i) * chg (tail i) * (‖comb (u i) ((act toRel) x)‖⁻¹ * gauss (term k + term l) ((act toRel) x)) = …
  · rw [potential_eq, Finset.sum_mul]
    --> ⊢ … = ∑ i ∈ range 10, chg (head i) * chg (tail i) * ‖rel x i‖⁻¹ * (wave k x * wave l x)
    exact sum_congr rfl fun e he => by rw [u1 (mem_range.1 he), gauss_add, wave, wave]; /-> e : ℕ;  he : e ∈ range 10  ⊢ chg (head e) * chg (tail e) * (‖rel x e‖⁻¹ * (gauss (term k) ((act toRel) x) * gauss (term l) ((act toRel) x))) = chg (head e) * chg (tail e) * ‖rel x e‖⁻¹ * (gauss (term k) ((act toRel) x) * gauss (term l) ((act toRel) x)) -/ ring
  --> ⊢ ∑ i, 2 / ![mass, 1, 1, 1, 1] i * (3 / 2 * (toRelᵀ * term k) i ⬝ᵥ (term k + term l)⁻¹ *ᵥ (toRelᵀ * term l) i * size (term k + term l)) + ∑ i ∈ range 10, chg (head i) * chg (tail i) * ((√(u i ⬝ᵥ (term k + term l)⁻¹ *ᵥ u i))⁻¹ * (2 / √Real.pi) * size (term k + term l)) - upper * size (term k + term l) = …
  rw [eB] at hB ⊢
  --> hB : PosDef (emb (2 * eps) B)
  --> ⊢ ∑ i, 2 / ![mass, 1, 1, 1, 1] i * (3 / 2 * (toRelᵀ * term k) i ⬝ᵥ (emb (2 * eps) B)⁻¹ *ᵥ (toRelᵀ * term l) i * size (emb (2 * eps) B)) + ∑ i ∈ range 10, chg (head i) * chg (tail i) * ((√(u i ⬝ᵥ (emb (2 * eps) B)⁻¹ *ᵥ u i))⁻¹ * (2 / √Real.pi) * size (emb (2 * eps) B)) - upper * size (emb (2 * eps) B) = …
  rw [emb_inv hB.det_pos.ne', show element k l = (3 * (eps / (2 * mass) + ∑ i ∈ range 4, ∑ j ∈ range 4,
    inv4 B (i + 1) (j + 1) * ∑ a ∈ range 4, AM k i a * AA l a j) + ∑ e ∈ range 10, strength e /
    √(inv4 B (head e) (head e) - inv4 B (head e) (tail e) - inv4 B (tail e) (head e) + inv4 B (tail e) (tail e)) - upper) /
    √(det4 B) ^ 3 from rfl]
  have z1 (i : ℕ) : inv4 B 0 i = 0 := by simp [inv4]
  have z2 (i : ℕ) : inv4 B i 0 = 0 := by simp [inv4]
  generalize inv4 B = C at z1 z2
  --> C : ℕ → ℕ → ℝ;  z1 : ∀ (i : ℕ), C 0 i = 0;  z2 : ∀ (i : ℕ), C i 0 = 0  ⊢ (long)
  have hs (X : ℝ) : mom 0 ^ 5 / √(2 * eps) ^ 3 * (X / √(det4 B) ^ 3) = X * size (emb (2 * eps) B) := by
    rw [size, emb_det, Real.sqrt_mul (by positivity) (det4 B)]; /-> ⊢ mom 0 ^ 5 / √(2 * eps) ^ 3 * (X / √(det4 B) ^ 3) = X * (mom 0 ^ 5 / (√(2 * eps) * √(det4 B)) ^ 3) -/ ring
  rw [hs, sub_mul, add_mul]
  generalize size _ = Z
  --> Z : ℝ  ⊢ (long)
  congr 2
  --> ⊢ ∑ i, 2 / ![mass, 1, 1, 1, 1] i * (3 / 2 * (toRelᵀ * term k) i ⬝ᵥ (emb (2 * eps)⁻¹ fun i j => C (i + 1) (j + 1)) *ᵥ (toRelᵀ * term l) i * Z) = 3 * (eps / (2 * mass) + ∑ i ∈ range 4, ∑ j ∈ range 4, C (i + 1) (j + 1) * ∑ a ∈ range 4, AM k i a * AA l a j) * Z
  · simp [Fin.sum_univ_five, sum_range_succ, AM, dotProduct, mulVec, Matrix.mul_apply, toRel, term, emb]
    field_simp; ring
  --> ⊢ ∑ i ∈ range 10, chg (head i) * chg (tail i) * ((√(u i ⬝ᵥ (emb (2 * eps)⁻¹ fun i j => C (i + 1) (j + 1)) *ᵥ u i))⁻¹ * (2 / √Real.pi) * Z) = (∑ e ∈ range 10, strength e / √(C (head e) (head e) - C (head e) (tail e) - C (tail e) (head e) + C (tail e) (tail e))) * Z
  rw [Finset.sum_mul]
  --> ⊢ … = ∑ i ∈ range 10, strength i / √(C (head i) (head i) - C (head i) (tail i) - C (tail i) (head i) + C (tail i) (tail i)) * Z
  refine sum_congr rfl fun e he => ?_
  --> e : ℕ;  he : e ∈ range 10
  --> ⊢ chg (head e) * chg (tail e) * ((√(u e ⬝ᵥ … *ᵥ u e))⁻¹ * (2 / √Real.pi) * Z) = strength e / √(C (head e) (head e) - C (head e) (tail e) - C (tail e) (head e) + C (tail e) (tail e)) * Z
  have : u e ⬝ᵥ (emb (2 * eps)⁻¹ fun i j => C (i + 1) (j + 1)) *ᵥ u e =
      C (head e) (head e) - C (head e) (tail e) - C (tail e) (head e) + C (tail e) (tail e) := by
    rw [mem_range] at he
    --> he : e < 10
    interval_cases e <;> simp [u, inc, head, tail, emb, dotProduct, mulVec, Fin.sum_univ_five, z1, z2] <;> ring
  rw [this, strength]; /-> ⊢ chg (head e) * chg (tail e) * ((√…)⁻¹ * (2 / √Real.pi) * Z) = chg (head e) * chg (tail e) * (2 / √Real.pi) / √(C (head e) (head e) - C (head e) (tail e) - C (tail e) (head e) + C (tail e) (tail e)) * Z -/ ring

theorem upper_bound (F : Facts) (hm : 0 < mass) : ¬EnergyAtLeast 5 ![mass, 1, 1, 1, 1] ![charge, -1, -1, 1, 1] upper := by
  intro h
  --> h : EnergyAtLeast 5 ![mass, 1, 1, 1, 1] ![charge, -1, -1, 1, 1] upper  ⊢ False
  choose! S T V hS hT hV hE using fun k (hk : k ∈ range count) l (hl : l ∈ range count) =>
    elements F hm (mem_range.1 hk) (mem_range.1 hl)
  --> S T V : ℕ → ℕ → ℝ
  --> hS : ∀ k ∈ range count, ∀ l ∈ range count, Has (fun x => wave k x * wave l x) (S k l)
  --> hT : ∀ k ∈ range count, ∀ l ∈ range count, Has (kin2 k l) (T k l)
  --> hV : ∀ k ∈ range count, ∀ l ∈ range count, Has (fun x => potential ![charge, -1, -1, 1, 1] x * (wave k x * wave l x)) (V k l)
  --> hE : ∀ k ∈ range count, ∀ l ∈ range count, T k l + V k l - upper * S k l = mom 0 ^ 5 / √(2 * eps) ^ 3 * element k l
  let c (k : ℕ) : ℝ := amplitude (k / 4)
  let ψ (x : Conf) : ℝ := ∑ k ∈ range count, c k * wave k x
  have all {f : ℕ → ℕ → Conf → ℝ} {r : ℕ → ℕ → ℝ} (h : ∀ k ∈ range count, ∀ l ∈ range count, Has (f k l) (r k l)) :=
    Has.sum _ fun k hk => Has.sum _ fun l hl => (h k hk l hl).mul (c k * c l)
  --> all : ∀ {f : ℕ → ℕ → Conf → ℝ} {r : ℕ → ℕ → ℝ}, (∀ k ∈ range count, ∀ l ∈ range count, Has (f k l) (r k l)) → Has (fun x => ∑ i ∈ range count, ∑ i_1 ∈ range count, c i * c i_1 * f i i_1 x) (∑ i ∈ range count, ∑ i_1 ∈ range count, c i * c i_1 * r i i_1)
  have sq2 (f : ℕ → ℝ) : (∑ k ∈ range count, c k * f k) ^ 2 = ∑ k ∈ range count, ∑ l ∈ range count, c k * c l * (f k * f l) := by
    rw [sq, sum_mul_sum]; /-> ⊢ ∑ i ∈ range count, ∑ j ∈ range count, c i * f i * (c j * f j) = … -/ exact sum_congr rfl fun _ _ => sum_congr rfl fun _ _ => by ring
  have dψ (x v : Conf) : fderiv ℝ ψ x v = ∑ k ∈ range count, c k * fderiv ℝ (wave k) x v := by
    have : HasFDerivAt ψ (∑ k ∈ range count, c k • fderiv ℝ (wave k) x) x :=
      HasFDerivAt.fun_sum fun k _ => ((gauss_smooth _).differentiable (by simp) x).hasFDerivAt.const_mul _
    rw [this.fderiv]; /-> ⊢ (∑ k ∈ range count, c k • fderiv ℝ (wave k) x) v = ∑ k ∈ range count, c k * (fderiv ℝ (wave k) x) v -/ simp
  have a0 : Has (fun x => ψ x ^ 2) _ := (all hS).congr (fun x => (sq2 _).symm) rfl
  --> a0 : Has (fun x => ψ x ^ 2) (∑ i ∈ range count, ∑ i_1 ∈ range count, c i * c i_1 * S i i_1)
  have a1 : Has (kinetic ![mass, 1, 1, 1, 1] ψ) _ := (all hT).congr (fun x => by
    --> x : Conf
    --> ⊢ ∑ i ∈ range count, ∑ i_1 ∈ range count, c i * c i_1 * kin2 i i_1 x = kinetic ![mass, 1, 1, 1, 1] ψ x
    simp only [kinetic, dψ, sq2, kin2, Fin.sum_univ_five, Fin.sum_univ_three, mul_add, sum_add_distrib, sum_div, mul_div_assoc]) rfl
  --> a1 : Has (kinetic ![mass, 1, 1, 1, 1] ψ) (∑ i ∈ range count, ∑ i_1 ∈ range count, c i * c i_1 * T i i_1)
  have a2 : Has (fun x => potential ![charge, -1, -1, 1, 1] x * ψ x ^ 2) _ := (all hV).congr (fun x => by
    --> x : Conf
    --> ⊢ ∑ i ∈ range count, ∑ i_1 ∈ range count, c i * c i_1 * (potential ![charge, -1, -1, 1, 1] x * (wave i x * wave i_1 x)) = potential ![charge, -1, -1, 1, 1] x * ψ x ^ 2
    simp only [ψ, sq2, Finset.mul_sum, mul_left_comm (potential _ x)]) rfl
  --> a2 : Has (fun x => potential ![charge, -1, -1, 1, 1] x * ψ x ^ 2) (∑ i ∈ range count, ∑ i_1 ∈ range count, c i * c i_1 * V i i_1)
  have le := extend (fun a => by fin_cases a <;> simp [hm]) h
    (ContDiff.sum fun k _ => contDiff_const.mul (gauss_smooth _) : ContDiff ℝ _ ψ) a0.1 a1.1 a2.1
  --> le : upper * ∫ (x : Conf), (∑ i ∈ range count, c i * wave i x) ^ 2 ≤ ∫ (x : Fin 5 → Space), kinetic ![mass, 1, 1, 1, 1] (fun x => ∑ i ∈ range count, c i * wave i x) x + potential ![charge, -1, -1, 1, 1] x * (∑ i ∈ range count, c i * wave i x) ^ 2
  rw [a0.2, (a1.add a2).2, ← sub_nonneg] at le
  have p : 0 < mom 0 ^ 5 / √(2 * eps) ^ 3 := by have := eps_pos; have := mom_pos (p := 0) (by norm_num); /-> this✝ : 0 < eps;  this : 0 < mom 0 -/ positivity
  have symm (k) (hk : k ∈ range count) (l) (hl : l ∈ range count) : element k l = element l k := by
    apply mul_left_cancel₀ p.ne'
    --> ⊢ mom 0 ^ 5 / √(2 * eps) ^ 3 * element k l = mom 0 ^ 5 / √(2 * eps) ^ 3 * element l k
    rw [← hE k hk l hl, ← hE l hl k hk, ← (hS k hk l hl).2, ← (hS l hl k hk).2, ← (hT k hk l hl).2, ← (hT l hl k hk).2,
      ← (hV k hk l hl).2, ← (hV l hl k hk).2]
    --> ⊢ ((∫ (x : Conf), kin2 k l x) + ∫ (x : Conf), (fun x => potential ![charge, -1, -1, 1, 1] x * (wave k x * wave l x)) x) - upper * ∫ (x : Conf), (fun x => wave k x * wave l x) x = ((∫ (x : Conf), kin2 l k x) + ∫ (x : Conf), (fun x => potential ![charge, -1, -1, 1, 1] x * (wave l x * wave k x)) x) - upper * ∫ (x : Conf), (fun x => wave l x * wave k x) x
    simp only [kin2, mul_comm (wave k _), mul_comm (fderiv ℝ (wave k) _ _)]
  have half (N : ℕ) (hN : N ≤ count) : ∑ k ∈ range N, ∑ l ∈ range N, c k * (c l * element k l) =
      ∑ k ∈ range N, c k * (c k * element k k + 2 * ∑ l ∈ range k, c l * element k l) := by
    induction N with
    --> hN : 0 ≤ count  ⊢ ∑ k ∈ range 0, ∑ l ∈ range 0, c k * (c l * element k l) = ∑ k ∈ range 0, …
    | zero => rfl
    | succ N ih =>
      --> ih : N ≤ count → ∑ k ∈ range N, ∑ l ∈ range N, c k * (c l * element k l) = ∑ k ∈ range N, c k * (c k * element k k + 2 * ∑ l ∈ range k, c l * element k l)
      --> hN : N + 1 ≤ count
      --> ⊢ ∑ k ∈ range (N + 1), ∑ l ∈ range (N + 1), c k * (c l * element k l) = ∑ k ∈ range (N + 1), …
      have : ∑ k ∈ range N, c k * (c N * element k N) = ∑ l ∈ range N, c N * (c l * element N l) :=
        sum_congr rfl fun k hk => by rw [symm k (by grind) N (by grind)]; /-> k : ℕ;  hk : k ∈ range N  ⊢ c k * (c N * element N k) = c N * (c k * element N k) -/ ring
      simp only [sum_range_succ, sum_add_distrib, ih (by omega), this]
      --> ⊢ ∑ k ∈ range N, … + ∑ l ∈ range N, c N * (c l * element N l) + (∑ l ∈ range N, c N * (c l * element N l) + c N * (c N * element N N)) = ∑ k ∈ range N, c k * (c k * element k k + 2 * ∑ l ∈ range k, c l * element k l) + c N * (c N * element N N + 2 * ∑ l ∈ range N, c l * element N l)
      simp only [← Finset.mul_sum]; /-> ⊢ … + c N * ∑ i ∈ range N, c i * element N i + (c N * ∑ i ∈ range N, c i * element N i + c N * (c N * element N N)) = … + c N * (c N * element N N + 2 * ∑ i ∈ range N, c i * element N i) -/ ring
  have neg := mul_neg_of_pos_of_neg p ((half _ le_rfl).trans_lt F.2.2.2.2.2.2.2.2.2.2.2.2.2.1)
  --> neg : mom 0 ^ 5 / √(2 * eps) ^ 3 * ∑ k ∈ range count, ∑ l ∈ range count, c k * (c l * element k l) < 0
  refine neg.not_ge (le.trans_eq ?_)
  --> ⊢ ∑ i ∈ range count, ∑ i_1 ∈ range count, c i * c i_1 * T i i_1 + ∑ i ∈ range count, ∑ i_1 ∈ range count, c i * c i_1 * V i i_1 - upper * ∑ i ∈ range count, ∑ i_1 ∈ range count, c i * c i_1 * S i i_1 = mom 0 ^ 5 / √(2 * eps) ^ 3 * ∑ k ∈ range count, ∑ l ∈ range count, c k * (c l * element k l)
  simp only [Finset.mul_sum, ← sum_add_distrib, ← sum_sub_distrib]
  --> ⊢ ∑ x ∈ range count, ∑ x_1 ∈ range count, (c x * c x_1 * T x x_1 + c x * c x_1 * V x x_1 - upper * (c x * c x_1 * S x x_1)) = ∑ x ∈ range count, ∑ i ∈ range count, mom 0 ^ 5 / √(2 * eps) ^ 3 * (c x * (c i * element x i))
  exact sum_congr rfl fun k hk => sum_congr rfl fun l hl => by linear_combination c k * c l * hE k hk l hl

end
end Numerics

theorem main : Facts → Claim (-0.8110243) ∧ ¬Claim (-0.8099201) :=
  fun F => ⟨(claim_iff _).2 (Numerics.lower_bound F mass_positive), fun h => Numerics.upper_bound F mass_positive ((claim_iff _).1 h)⟩
```
